# The shift of PH₃S in a plasma: bounds proved in Lean

## Problem

I want rigorous lower and upper bounds on the change in the ground-state energy of the molecule PH₃S (SMILES PS) when it is put in a plasma, in hartree. Between every two charges, 1/r becomes exp(−μr)/r, as in Debye's theory, with μ = 0.053 per bohr. The change is the energy with this screening minus that without it. Otherwise the Hamiltonian is the nonrelativistic Coulomb one, with fixed point nuclei, and the energy includes their repulsion. The Lean file below gives their positions in bohr.

## Result

The exact value is between 4.1536 and 13.72941. The bounds differ by 70% of the upper one.

## The claim in Lean 4

```lean
import Mathlib

open MeasureTheory

abbrev Space := EuclideanSpace ℝ (Fin 3)

/-- `N` quantum particles: their masses, their potential energy, and a condition on their wave function. -/
structure Particles (N : ℕ) where
  mass : Fin N → ℝ
  potential : (Fin N → Space) → ℝ
  Allowed : ((Fin N → Space) → ℝ) → Prop

def Particles.IsState {N : ℕ} (S : Particles N) (ψ : (Fin N → Space) → ℝ) : Prop :=
  ContDiff ℝ (⊤ : ℕ∞) ψ ∧ HasCompactSupport ψ ∧ S.Allowed ψ ∧ ∫ x, ψ x ^ 2 = 1

noncomputable def kinetic {N : ℕ} (mass : Fin N → ℝ) (ψ : (Fin N → Space) → ℝ)
    (x : Fin N → Space) : ℝ :=
  ∑ i, ∑ k, fderiv ℝ ψ x (Pi.single i (EuclideanSpace.single k 1)) ^ 2 / (2 * mass i)

noncomputable def Particles.energy {N : ℕ} (S : Particles N) (ψ : (Fin N → Space) → ℝ) : ℝ :=
  ∫ x, (kinetic S.mass ψ x + S.potential x * ψ x ^ 2)

noncomputable def Particles.groundEnergy {N : ℕ} (S : Particles N) : ℝ :=
  sInf (S.energy '' {ψ | S.IsState ψ})

/-- The Pauli principle for electrons, of which the first `up` have spin up and the rest spin down. -/
def Pauli {N : ℕ} (up : ℕ) (ψ : (Fin N → Space) → ℝ) : Prop :=
  ∀ i j : Fin N, i ≠ j → (i.val < up ↔ j.val < up) → ∀ x, ψ (x ∘ Equiv.swap i j) = -ψ x

/-- The Coulomb energy of electrons at `x`, among nuclei given as (charge, position). -/
noncomputable def coulomb {N : ℕ} (nuclei : List (ℝ × Space)) (x : Fin N → Space) : ℝ :=
  ∑ i, ((∑ j ∈ Finset.Iio i, 1 / ‖x i - x j‖) - (nuclei.map fun n => n.1 / ‖x i - n.2‖).sum)

/-- The Coulomb repulsion of the nuclei, with each pair counted once. -/
noncomputable def nuclearRepulsion : List (ℝ × Space) → ℝ
  | [] => 0
  | n :: rest => (rest.map fun m => n.1 * m.1 / ‖n.2 - m.2‖).sum + nuclearRepulsion rest

/-- `N` electrons, `up` of them with spin up, among fixed nuclei. -/
noncomputable def molecule (N up : ℕ) (nuclei : List (ℝ × Space)) : Particles N where
  mass _ := 1
  potential x := coulomb nuclei x + nuclearRepulsion nuclei
  Allowed := Pauli up

/-- The same particles, with a further condition on their wave function. -/
def Particles.restrict {N : ℕ} (S : Particles N) (P : ((Fin N → Space) → ℝ) → Prop) : Particles N :=
  { S with Allowed := fun ψ => S.Allowed ψ ∧ P ψ }

/-- The same particles, with `V` added to their potential energy. -/
def Particles.perturb {N : ℕ} (S : Particles N) (V : (Fin N → Space) → ℝ) : Particles N :=
  { S with potential := fun x => S.potential x + V x }

/-- The energy levels, by the min-max principle. They are counted from 0, with multiplicity. -/
noncomputable def Particles.level {N : ℕ} (S : Particles N) (k : ℕ) : ℝ :=
  sInf {E | ∃ ψ : Fin (k + 1) → (Fin N → Space) → ℝ, ∀ c : Fin (k + 1) → ℝ, ∑ a, c a ^ 2 = 1 →
    S.IsState (∑ a, c a • ψ a) ∧ S.energy (∑ a, c a • ψ a) ≤ E}

noncomputable def mean {N : ℕ} (f ψ : (Fin N → Space) → ℝ) : ℝ :=
  ∫ x, f x * ψ x ^ 2

/-- The value of `A` in the ground state, or its least value if there are several: the lower limit of
`A ψ` as the energy of `ψ` tends to the lowest. -/
noncomputable def Particles.groundValue {N : ℕ} (S : Particles N) (A : ((Fin N → Space) → ℝ) → ℝ) : ℝ :=
  sSup {a | ∃ ε > 0, ∀ ψ, S.IsState ψ → S.energy ψ ≤ S.groundEnergy + ε → a ≤ A ψ}

/-- The repulsion of the nuclei, if two unit charges a distance `r` apart have the energy `v r`. -/
noncomputable def screenedRepulsion (v : ℝ → ℝ) : List (ℝ × Space) → ℝ
  | [] => 0
  | n :: rest => (rest.map fun m => n.1 * m.1 * v ‖n.2 - m.2‖).sum + screenedRepulsion v rest

/-- `molecule`, with `v r` in place of every `1 / r`. -/
noncomputable def screened (v : ℝ → ℝ) (N up : ℕ) (nuclei : List (ℝ × Space)) : Particles N where
  mass _ := 1
  potential x := screenedRepulsion v nuclei +
    ∑ i, ((∑ j ∈ Finset.Iio i, v ‖x i - x j‖) - (nuclei.map fun n => n.1 * v ‖x i - n.2‖).sum)
  Allowed := Pauli up

noncomputable def nuclei : List (ℝ × Space) :=
  [(15, !₂[1.973, -0.216, 0]), (16, !₂[-1.995, -0.142, 0]), (1, !₂[2.328, 1.581, -1.899]),
   (1, !₂[2.328, 1.581, 1.899]), (1, !₂[-2.334, 2.355, 0])]

noncomputable def quantity : ℝ :=
  (screened (fun r => Real.exp (-0.053 * r) / r) 34 17 nuclei).groundEnergy -
    (molecule 34 17 nuclei).groundEnergy

def Claim (bound : ℝ) : Prop :=
  bound ≤ quantity
```

## Numerical facts

These assertions were checked in ball arithmetic. The proof assumes them, as the proposition `Facts` about exact real numbers, with their definitions in the namespace `Numerics`. A body of `...` stands for an array in the certificate.

```python
bits = 192
def l0D() -> Real: ...
l0 = l0D()
def l1D() -> Real: ...
l1 = l1D()
def R1D() -> Real: ...
R1 = R1D()
def lloD() -> Real: ...
llo = lloD()
def lhiD() -> Real: ...
lhi = lhiD()
def ttD() -> Real: ...
tt = ttD()
def UUD() -> Real: ...
UU = UUD()
def sbD() -> Real: ...
sb = sbD()
def q0D() -> Real: ...
q0 = q0D()
def rho(i: Nat) -> Real: ...
def cs(i: Nat) -> Real: ...
def ss(i: Nat) -> Real: ...
def aa(i: Nat, j: Nat, k: Nat) -> Real: ...
def bb(i: Nat, j: Nat) -> Real: ...
def en(i: Nat, j: Nat, k: Nat) -> Real: ...
def SS(i: Nat, j: Nat, k: Nat, l: Nat) -> Real: ...
def ff(i: Nat, j: Nat, k: Nat, l: Nat) -> Real: ...
def lam(i: Nat) -> Real: ...
def mm(i: Nat) -> Real: ...
def fa(i: Nat) -> Real: ...
def oo(i: Nat, j: Nat) -> Real: ...
def ge(i: Nat) -> Real: ...
def gd(i: Nat) -> Real: ...
def al(i: Nat) -> Real: ...
def XX(i: Nat, j: Nat) -> Real: ...
def C0(i: Nat, j: Nat) -> Real: ...

def ZZ(c: Nat) -> Real:
    return 15 if c == 0 else 16 if c == 1 else 1
def RX(c: Nat) -> Real:
    return 1.973 if c == 0 else -1.995 if c == 1 else -2.334 if c == 4 else 2.328
def RY(c: Nat) -> Real:
    return -0.216 if c == 0 else -0.142 if c == 1 else 2.355 if c == 4 else 1.581
def RZ(c: Nat) -> Real:
    return -1.899 if c == 2 else 1.899 if c == 3 else 0
def RR(c: Nat, k: Nat) -> Real:
    return RX(c) if k == 0 else RY(c) if k == 1 else RZ(c)
@table(5, 5)
def dd(c: Nat, e: Nat) -> Real:
    return 0 if c == e else sqrt(sum((RR(c,k)-RR(e,k))**2 for k in range(3)))
@table(5)
def rn(c: Nat) -> Real:
    return sqrt(sum(RR(c,k)**2 for k in range(3)))
def DD(r: Real) -> Real:
    return 0 if r <= 0 else 0.053-(1-exp(-0.053*r))/r
def ov(a: Real, b: Real, d: Real) -> Real:
    return sqrt(pi/(a+b))**3*exp(-(a*b/(a+b))*d)
def lin(a: Real, b: Real, n: Nat, j: Nat) -> Real:
    return a+(b-a)*j/n

# The screening kernel is close to a positive sum of Gaussians.
def GK(r: Real) -> Real:
    return sum(gd(k)*exp(-ge(k)*r**2) for k in range(62))
def g1(j: Nat) -> Real:
    return 19*(exp(j/40000)-1)
assert all(0 <= gd(k) and 0 < ge(k) for k in range(62))
assert all(GK(g1(j))+DD(g1(j+1)) <= 0.053001 and 0.052999 <= GK(g1(j+1))+DD(g1(j)) for j in range(520000))
assert GK(g1(520000)) <= 0.000001 and 0.052999 <= DD(g1(520000))

# Onsager's bound on the repulsion.
assert 0 <= l0 and 0 <= l1 and 0 < R1 and 1 <= llo and llo <= lhi and lhi <= 50
assert all(0 <= cs(s) and 0 < ss(s) for s in range(19))
assert all(0 <= aa(c,s,k) and 0 < bb(s,k) for c in range(5) for s in range(19) for k in range(10))
def KK(r: Real) -> Real:
    return sum(cs(s)*exp(-ss(s)*r**2) for s in range(19))
def g2(j: Nat) -> Real:
    return 2*R1*(j/1000000)**4
assert all(KK(g2(j)) <= 1/g2(j+1)+l1*DD(g2(j)) for j in range(1000000))
@table(19)
def ns(s: Nat) -> Real:
    return ov(2*ss(s),2*ss(s),0)
def uu(c: Nat, s: Nat, r: Real) -> Real:
    return sum(aa(c,s,k)*ov(2*ss(s),bb(s,k),r**2) for k in range(10))/ns(s)
def hh(s: Nat, u: Real) -> Real:
    return u-0.1 if s < 9 else min(u,1)*u-min(u,1)**2/2
def Uc(c: Nat, r: Real) -> Real:
    return sum(cs(s)*hh(s,uu(c,s,r)) for s in range(19))-l0*ZZ(c)*DD(r)
def sg(s: Nat) -> Real:
    return sum(aa(c,s,k)*aa(e,s,l)*ov(bb(s,k),bb(s,l),dd(c,e)**2) for c in range(5) for k in range(10) for e in range(5) for l in range(10))/ns(s)
sig = sum(cs(s)*sg(s) for s in range(19))/2

# The potential of centre e inside ball c.
def env(c: Nat, e: Nat, r: Real) -> Real:
    return en(c,e,0)-en(c,e,1)*r-en(c,e,2)*r**2-en(c,e,3)*r**5
def g3(c: Nat, e: Nat, j: Nat) -> Real:
    return lin(dd(c,e)-rho(c),dd(c,e)+rho(c),20000,j)
assert all(0 < rho(c) and rho(c)+rn(c) < R1 and sum(ZZ(e)*DD(dd(c,e)+rho(c)) for e in range(5)) <= sb for c in range(5))
assert all(0 <= en(c,e,1) and 0 <= en(c,e,2) and 0 <= en(c,e,3) and (c == e or rho(c)+rho(e) < dd(c,e)) for c in range(5) for e in range(5))
assert all(c == e or (0 < g3(c,e,j) and env(c,e,max(0,max(g3(c,e,j)-dd(c,e),dd(c,e)-g3(c,e,j+1)))) <= Uc(e,g3(c,e,j+1))-ZZ(e)/g3(c,e,j)) for j in range(20000) for c in range(5) for e in range(5))

# Riccati certificates for the radial problems.
def Kb(c: Nat, r: Real) -> Real:
    return Uc(c,r)+sum(0 if c == e else env(c,e,r) for e in range(5))+tt
def g4(c: Nat, j: Nat) -> Real:
    return 0 if j == 0 else rho(c)*((real(j)+30)/64030)**2
@table(5, 64000)
def WW(c: Nat, j: Nat) -> Real:
    return min(g4(c,j)**2*Kb(c,g4(c,j+1)),g4(c,j+1)**2*Kb(c,g4(c,j+1)))-ZZ(c)*g4(c,j+1)
def dS(c: Nat, l: Nat, j: Nat, k: Nat) -> Real:
    return (SS(c,l,j+1,k)-SS(c,l,j,k))/(g4(c,j+1)-g4(c,j))
def MM(c: Nat, l: Nat, j: Nat, i: Nat, k: Nat) -> Real:
    return (WW(c,j)+l-dS(c,l,j,0)-2*(SS(c,l,i,1)*ff(c,l,j,0)+SS(c,l,i,2)*ff(c,l,j,1)) if k == 0 else
      -dS(c,l,j,1)-(SS(c,l,i,3)*ff(c,l,j,0)+SS(c,l,i,4)*ff(c,l,j,1)) if k == 1 else
      -dS(c,l,j,2)-(SS(c,l,i,4)*ff(c,l,j,0)+SS(c,l,i,5)*ff(c,l,j,1)) if k == 2 else -dS(c,l,j,k))
def ix(a: Nat, b: Nat) -> Nat:
    return a+b if a*b == 0 else a+b+1
assert all(j == 0 or psd(4, lambda a, b: g4(c,j)**2/2 if a+b == 0 else -SS(c,l,j+e,a+b-1) if a*b == 0 else MM(c,l,j,j+e,ix(a-1,b-1))) for j in range(64000) for c in range(5) for l in range(2) for e in range(2))
assert all(ff(c,l,0,0) == 0 and ff(c,l,0,1) == 0 and -1/8 <= WW(c,0) and WW(c,0) <= 0 and SS(c,l,1,0) <= 2*WW(c,0)*g4(c,1) and psd(3, lambda a, b: SS(c,l,64000,ix(a,b))+(1 if a == b and 0 < a else 0)) for c in range(5) for l in range(2))
assert all(-3 <= WW(c,j) for c in range(5) for j in range(64000))
def nf(c: Nat, l: Nat, m: Nat) -> Real:
    return sum(0 if j == 0 else (g4(c,j+1)-g4(c,j))*(ff(c,l,j,m)/g4(c,j))**2 for j in range(64000))
tr = sum(nf(c,0,m)+3*nf(c,1,m) for c in range(5) for m in range(2))

# The classical part, with j electrons far away.
def g5(c: Nat, i: Nat) -> Real:
    return lin(rho(c),R1+rn(c),1000,i)
@table(5, 1000)
def vo(c: Nat, i: Nat) -> Real:
    return Uc(c,g5(c,i+1))-ZZ(c)/g5(c,i)
assert all(0 < g5(c,i) and oo(j,c) <= vo(c,i)+(l0-lam(j))*ZZ(c)*DD(g5(c,i)) and oo(j,c) <= vo(c,i)+(l0-lam(j))*ZZ(c)*DD(g5(c,i+1)) for j in range(35) for c in range(5) for i in range(1000))
assert all(mm(j) <= lam(j)*DD(100) and all(mm(j) <= 1/lin(0,100,200000,i+1)+lam(j)*DD(lin(0,100,200000,i)) for i in range(200000)) for j in range(35))
def g6(i: Nat) -> Real:
    return R1*1.005**i
def nfar(j: Nat, r: Real) -> Real:
    return max(mm(j),lam(j)*DD(r-R1))
assert all(fa(j) <= (34-real(j))*nfar(j,g6(i))-sum(ZZ(c)*(1/(g6(i)-rn(c))+lam(j)*(0.053 if i == 2500 else DD(g6(i+1)+rn(c)))) for c in range(5)) for j in range(35) for i in range(2501))
Dnn = sum(ZZ(c)*ZZ(e)*DD(dd(c,e)) for c in range(5) for e in range(5))/2
def nearv(j: Nat) -> Real:
    return -tt+min(min(0,(l0-lam(j))*sb),tt+sum(oo(j,c) for c in range(5)))
def nn(j: Nat) -> Real:
    return min(0,lam(j)-l1)*DD(2*R1)
assert all(llo <= lam(j) and lam(j) <= lhi and UU+2*tr <= lam(j)*(q0+Dnn)-sig+(34-real(j))*nearv(j)+(34-real(j))*(33-real(j))/2*nn(j)+real(j)*(real(j)-1)/2*mm(j)+j*fa(j) for j in range(35))

# Localization.
def ww(y: Real) -> Real:
    return 1-1/(1+exp(1.524*(y-0.813))**2)
def g7(i: Nat) -> Real:
    return lin(-2,2,400000,i)
assert ww(-2) <= 0.01 and 0.9 <= ww(2) and 2 <= llo
assert all(g7(i+1)+0.361*ww(g7(i+1))*(1-ww(g7(i)))-ww(g7(i+e))*min(llo*g7(i),lhi*g7(i)) <= 0.107 for i in range(400000) for e in range(2))
assert q0 <= 9.4663

# The trial determinant.
assert all(0 < al(a) for a in range(101))
def xd(a: Nat, b: Nat) -> Real:
    return sum((XX(a,k)-XX(b,k))**2 for k in range(3))
@table(101, 101)
def OV(a: Nat, b: Nat) -> Real:
    return ov(al(a),al(b),xd(a,b))
@table(101, 101, 3)
def PP(a: Nat, b: Nat, k: Nat) -> Real:
    return (al(a)*XX(a,k)+al(b)*XX(b,k))/(al(a)+al(b))
def FF(p: Real, d: Real) -> Real:
    return 2*sqrt(p/pi)*boys(0,p*d)
def TT(a: Nat, b: Nat) -> Real:
    return OV(a,b)*(al(a)*al(b)/(al(a)+al(b)))*(3-2*(al(a)*al(b)/(al(a)+al(b)))*xd(a,b))
def VV(c: Nat, a: Nat, b: Nat) -> Real:
    return OV(a,b)*FF(al(a)+al(b),sum((PP(a,b,k)-RR(c,k))**2 for k in range(3)))
def ERI(a: Nat, b: Nat, c: Nat, d: Nat) -> Real:
    return OV(a,b)*OV(c,d)*FF((al(a)+al(b))*(al(c)+al(d))/((al(a)+al(b))+(al(c)+al(d))),sum((PP(a,b,k)-PP(c,d,k))**2 for k in range(3)))
# Gram-Schmidt.
@table(18, 17, 101)
def GS(n: Nat, i: Nat, a: Nat) -> Real:
    return C0(i,a) if n == 0 else GS(n-1,i,a) if i < n else GS(n-1,i,a)-sum(GS(n-1,n-1,b)*OV(b,c)*GS(n-1,i,c) for b in range(101) for c in range(101))/sum(GS(n-1,n-1,b)*OV(b,c)*GS(n-1,n-1,c) for b in range(101) for c in range(101))*GS(n-1,n-1,a)
@table(17)
def NN(i: Nat) -> Real:
    return sum(GS(i,i,b)*OV(b,c)*GS(i,i,c) for b in range(101) for c in range(101))
assert all(0 < NN(i) for i in range(17))
def CC(i: Nat, a: Nat) -> Real:
    return GS(i,i,a)/sqrt(NN(i))
@table(101, 101)
def DM(a: Nat, b: Nat) -> Real:
    return sum(CC(i,a)*CC(i,b) for i in range(17))
def wg(a: Nat, b: Nat) -> Real:
    return 0.5 if a == b else 1
def D4(a: Nat, b: Nat, c: Nat, d: Nat) -> Real:
    return 2*DM(a,b)*DM(c,d)-DM(a,d)*DM(c,b)
assert show(2*sum(DM(a,b)*(TT(a,b)-sum(ZZ(c)*VV(c,a,b) for c in range(5))) for a in range(101) for b in range(101))+sum(0 if a < b else wg(a,b)*sum(0 if c < d else wg(c,d)*((D4(a,b,c,d)+D4(b,a,c,d)+D4(a,b,d,c)+D4(b,a,d,c))*ERI(a,b,c,d)) for c in range(101) for d in range(101)) for a in range(101) for b in range(101))) <= UU
```

The certificate's arrays, by value or by size: l0D = 10.404; l1D = 8.596; R1D = 7.755; lloD = 5.1; lhiD = 31.341; ttD = 11.985619402487972; UUD = -828.0097927147276; sbD = 0.1996647545107723; q0D = 9.46628528510225; rho = [1.748, 1.748, 0.7619999999999998, 0.7619999999999998, 0.7619999999999998]; cs: 19; ss: 19; aa: 5 × 19 × 10; bb: 19 × 10; en: 5 × 5 × 4; SS: 5 × 2 × 64001 × 6; ff: 5 × 2 × 64000 × 2; lam: 35; mm: 35; fa: 35; oo: 35 × 5; ge: 62; gd: 62; al: 101; XX: 101 × 3; C0: 17 × 101.

The calls to `show` printed:

```text
[-828.0107927147371408857668 +/- 2.34e-16]
```

## Proof

Comments that start with `-->` or `/->` are Lean's own output: what is new in the first goal and its hypotheses before the next tactic, apart from very long entries. In them, … is a subterm that hasn't changed since that goal or hypothesis was last shown.

```lean
open MeasureTheory Real Finset Numerics
noncomputable section
lemma nsq (x : Space) : ‖x‖^2 = ∑ k, x k^2 := by simp [EuclideanSpace.norm_sq_eq]
def ga (a : ℝ) (A x : Space) : ℝ := exp (-a*‖x-A‖^2)
@[fun_prop] lemma ga_cd (a A) : ContDiff ℝ (⊤:ℕ∞) (ga a A) :=
  (contDiff_const.mul ((contDiff_id.sub contDiff_const).norm_sq ℝ)).exp
@[fun_prop] lemma ga_c (a A) : Continuous (ga a A) := (ga_cd a A).continuous
lemma ga_pos (a A x) : 0 < ga a A x := exp_pos _
def HI {α} [MeasureSpace α] (f : α → ℝ) (v : ℝ) : Prop := Integrable f ∧ ∫ x, f x = v
section
variable {α : Type} [MeasureSpace α] {f g : α → ℝ} {v w : ℝ}
lemma HI.cg (h : HI f v) (a : ∀ x, g x = f x) (b : w = v) : HI g w := by rwa [funext a, b]
lemma HI.cm (h : HI f v) (c : ℝ) : HI (fun x => c*f x) (c*v) := ⟨h.1.const_mul _, by rw [integral_const_mul, h.2]⟩
lemma HI.add (h : HI f v) (k : HI g w) : HI (fun x => f x+g x) (v+w) := ⟨h.1.add k.1, by rw [integral_add h.1 k.1, h.2, k.2]⟩
lemma HI.sub (h : HI f v) (k : HI g w) : HI (fun x => f x-g x) (v-w) := ⟨h.1.sub k.1, by rw [integral_sub h.1 k.1, h.2, k.2]⟩
lemma HI.sum {ι} (s : Finset ι) {f : ι → α → ℝ} {v : ι → ℝ} (h : ∀ i ∈ s, HI (f i) (v i)) : HI (fun x => ∑ i ∈ s, f i x) (∑ i ∈ s, v i) := …  -- left out, as it's much like another proof
lemma HI.nn (h : HI f v) (a : ∀ x, 0 ≤ f x) : 0 ≤ v := h.2 ▸ integral_nonneg a
lemma HI.le (h : HI f v) (k : HI g w) (a : ∀ᵐ x, f x ≤ g x) : v ≤ w := h.2 ▸ k.2 ▸ integral_mono_ae h.1 k.1 a
lemma HI.of (h : Integrable f) : HI f (∫ x, f x) := ⟨h, rfl⟩
lemma HI.pos (h : ∫ x, f x = v) (a : 0 < v) : HI f v := ⟨.of_integral_ne_zero (by linarith), h⟩
lemma HI.zero : HI (fun _ : α => 0) 0 := ⟨by simp, by simp⟩
lemma HI.mp {β} [MeasureSpace β] (h : HI f v) (e : β ≃ᵐ α) (m : MeasurePreserving e) : HI (fun x => f (e x)) v :=
  ⟨(m.integrable_comp_emb e.measurableEmbedding).2 h.1, (m.integral_comp' f).trans h.2⟩
lemma HI.pi [SigmaFinite (volume : Measure α)] {n} {f : Fin n → α → ℝ} {v : Fin n → ℝ} (h : ∀ i, HI (f i) (v i)) : HI (fun x : Fin n → α => ∏ i, f i (x i)) (∏ i, v i) := …  -- left out, as it's much like another proof
lemma HI.ss {ι κ} (s : Finset ι) (t : Finset κ) (c : ι → ℝ) (d : κ → ℝ) {f : ι → α → ℝ} {g : κ → α → ℝ} {v : ι → κ → ℝ} (h : ∀ i ∈ s, ∀ j ∈ t, HI (fun x => f i x*g j x) (v i j)) :
    HI (fun x => (∑ i ∈ s, c i*f i x)*∑ j ∈ t, d j*g j x) (∑ i ∈ s, ∑ j ∈ t, c i*d j*v i j) := …  -- left out, as it's much like another proof
end
lemma HI.sp {f : Fin 3 → ℝ → ℝ} {v : Fin 3 → ℝ} (h : ∀ i, HI (f i) (v i)) : HI (fun x : Space => ∏ i, f i (x i)) (∏ i, v i) :=
  (HI.pi h).mp (MeasurableEquiv.toLp 2 _).symm (EuclideanSpace.volume_preserving_symm_measurableEquiv_toLp _)
lemma g1d {p : ℝ} (h : 0<p) (P a b c : ℝ) : HI (fun x => (a+b*(x-P)+c*(x-P)^2)*exp (-p*(x-P)^2)) ((a+c/(2*p))*√(π/p)) := by
  have i (n : ℕ) : Integrable fun x : ℝ => x^n*exp (-p*x^2) := by
    simpa using integrable_rpow_mul_exp_neg_mul_sq h (s:=n) (by have := n.cast_nonneg (α:=ℝ); /-> this : 0 ≤ ↑n  ⊢ -1 < ↑n -/ linarith)
  have z : HI _ _ := ⟨integrable_exp_neg_mul_sq h, integral_gaussian p⟩
  --> z : HI (fun x => rexp (-p * x ^ 2)) √(π / p)
  have k := ((HI.of (i 0)).cm (-c/(2*p))).add (((HI.of (i 1)).cm b).add ((HI.of (i 2)).cm c))
  --> k : HI (fun x => -c / (2 * p) * (x ^ 0 * rexp (-p * x ^ 2)) + (b * (x ^ 1 * rexp (-p * x ^ 2)) + c * (x ^ 2 * rexp (-p * x ^ 2)))) ((-c / (2 * p) * ∫ (x : ℝ), x ^ 0 * rexp (-p * x ^ 2)) + ((b * ∫ (x : ℝ), x ^ 1 * rexp (-p * x ^ 2)) + c * ∫ (x : ℝ), x ^ 2 * rexp (-p * x ^ 2)))
  have := integral_eq_zero_of_hasDerivAt_of_integrable (f:=fun x => -b/(2*p)*(x^0*exp (-p*x^2))+ -c/(2*p)*(x^1*exp (-p*x^2))) (fun x => by
    --> x : ℝ
    --> ⊢ HasDerivAt (fun x => -b / (2 * p) * (x ^ 0 * rexp (-p * x ^ 2)) + -c / (2 * p) * (x ^ 1 * rexp (-p * x ^ 2))) (-c / (2 * p) * (x ^ 0 * rexp (-p * x ^ 2)) + (b * (x ^ 1 * rexp (-p * x ^ 2)) + c * (x ^ 2 * rexp (-p * x ^ 2)))) x
    have e := ((hasDerivAt_pow 2 x).const_mul (-p)).exp
    --> e : HasDerivAt (fun x => rexp (-p * x ^ 2)) (rexp (-p * x ^ 2) * (-p * (↑2 * x ^ (2 - 1)))) x
    refine ((((hasDerivAt_pow 0 x).mul e).const_mul _).add (((hasDerivAt_pow 1 x).mul e).const_mul _)).congr_deriv ?_
    --> ⊢ -b / (2 * p) * (↑0 * x ^ (0 - 1) * rexp (-p * x ^ 2) + x ^ 0 * (rexp (-p * x ^ 2) * (-p * (↑2 * x ^ (2 - 1))))) + -c / (2 * p) * (↑1 * x ^ (1 - 1) * rexp (-p * x ^ 2) + x ^ 1 * (rexp (-p * x ^ 2) * (-p * (↑2 * x ^ (2 - 1))))) = … + …
    simp; field_simp; ring) k.1 (((i 0).const_mul _).add ((i 1).const_mul _))
  --> this : ∫ (x : ℝ), -c / (2 * p) * (x ^ 0 * rexp (-p * x ^ 2)) + (b * (x ^ 1 * rexp (-p * x ^ 2)) + c * (x ^ 2 * rexp (-p * x ^ 2))) = 0
  exact (((z.cm (a+c/(2*p))).add ⟨k.1,this⟩).mp (.subRight P) (measurePreserving_sub_right _ P)).cg (fun x => by rw [show MeasurableEquiv.subRight P x = x-P from rfl]; ring) (by ring)
lemma gq {p : ℝ} (h : 0<p) (P : Space) (k : Fin 3) (a b c : ℝ) : HI (fun x : Space => (a+b*(x k-P k)+c*(x k-P k)^2)*ga p P x) ((a+c/(2*p))*√(π/p)^3) := by
  refine (HI.sp fun i => g1d h (P i) (if i=k then a else 1) (if i=k then b else 0) (if i=k then c else 0)).cg (fun x => ?_) ?_
  --> x : Space
  --> ⊢ … = ∏ i, ((if i = k then a else 1) + (if i = k then b else 0) * (x.ofLp i - P.ofLp i) + (if i = k then c else 0) * (x.ofLp i - P.ofLp i) ^ 2) * rexp (-p * (x.ofLp i - P.ofLp i) ^ 2)
  · rw [prod_mul_distrib, ga, nsq, mul_sum, exp_sum]; congr 1
    --> ⊢ a + b * (x.ofLp k - P.ofLp k) + c * (x.ofLp k - P.ofLp k) ^ 2 = ∏ x_1, ((if x_1 = k then a else 1) + (if x_1 = k then b else 0) * (x.ofLp x_1 - P.ofLp x_1) + (if x_1 = k then c else 0) * (x.ofLp x_1 - P.ofLp x_1) ^ 2)
    rw [prod_eq_single k] <;> simp +contextual
  --> ⊢ (a + c / (2 * p)) * √(π / p) ^ 3 = ∏ i, ((if i = k then a else 1) + (if i = k then c else 0) / (2 * p)) * √(π / p)
  · rw [prod_mul_distrib, prod_eq_single k] <;> simp +contextual
lemma gi {p : ℝ} (h : 0<p) (P) : HI (ga p P) (√(π/p)^3) := by simpa using gq h P 0 1 0 0
def cen (a b : ℝ) (A B : Space) : Space := (a+b)⁻¹ • (a•A+b•B)
lemma cen_a (a b A B k) : cen a b A B k = (a*A k+b*B k)/(a+b) := by simp [cen]; ring
lemma gm {a b : ℝ} (h : 0<a+b) (A B x) : ga a A x*ga b B x = exp (-(a*b/(a+b))*‖A-B‖^2)*ga (a+b) (cen a b A B) x := by
  simp only [ga, ← exp_add, nsq, Fin.sum_univ_three, PiLp.sub_apply, cen_a]; congr 1; field_simp; ring
lemma gov {a b : ℝ} (h : 0<a+b) (A B) : HI (fun x => ga a A x*ga b B x) (ov a b (‖A-B‖^2)) :=
  ((gi h _).cm _).cg (gm h A B) (mul_comm _ _)
def pd (k : Fin 3) (u : Space → ℝ) (x : Space) : ℝ := fderiv ℝ u x (EuclideanSpace.single k 1)
lemma ga_d (a A k x) : pd k (ga a A) x = -2*a*(x k-A k)*ga a A x := …  -- left out, as it's much like another proof
lemma gkin {a b : ℝ} (h : 0<a+b) (A B k) : HI (fun x => pd k (ga a A) x*pd k (ga b B) x) (2*ov a b (‖A-B‖^2)*(a*b/(a+b))*(1-2*(a*b/(a+b))*(A k-B k)^2)) := by
  refine ((gq h (cen a b A B) k ((cen a b A B k-A k)*(cen a b A B k-B k)) (2*cen a b A B k-A k-B k) 1).cm (4*a*b*exp (-(a*b/(a+b))*‖A-B‖^2))).cg (fun x => ?_) ?_
  --> x : Space
  --> ⊢ pd k (ga a A) x * pd k (ga b B) x = 4 * a * b * rexp (-(a * b / (a + b)) * ‖A - B‖ ^ 2) * ((((cen a b A B).ofLp k - A.ofLp k) * ((cen a b A B).ofLp k - B.ofLp k) + (2 * (cen a b A B).ofLp k - A.ofLp k - B.ofLp k) * (x.ofLp k - (cen a b A B).ofLp k) + 1 * (x.ofLp k - (cen a b A B).ofLp k) ^ 2) * ga (a + b) (cen a b A B) x)
  · rw [ga_d, ga_d]; /-> ⊢ -2 * a * (x.ofLp k - A.ofLp k) * ga a A x * (-2 * b * (x.ofLp k - B.ofLp k) * ga b B x) = … -/ linear_combination 4*a*b*(x k-A k)*(x k-B k)*gm h A B x
  --> ⊢ … * … = 4 * a * b * rexp (-(a * b / (a + b)) * ‖A - B‖ ^ 2) * ((((cen a b A B).ofLp k - A.ofLp k) * ((cen a b A B).ofLp k - B.ofLp k) + 1 / (2 * (a + b))) * √(π / (a + b)) ^ 3)
  · rw [ov, cen_a]; field_simp; /-> ⊢ 2 ^ 2 * a * b * (a + b - 2 * a * b * (A.ofLp k - B.ofLp k) ^ 2) = a * b * 4 * (2 * (a * A.ofLp k + b * B.ofLp k - (a + b) * A.ofLp k) * (a * A.ofLp k + b * B.ofLp k - (a + b) * B.ofLp k) + (a + b)) -/ ring
lemma boys_pos (x) : 0 < boys 0 x := intervalIntegral.intervalIntegral_pos_of_pos (Continuous.intervalIntegrable (by fun_prop) _ _) (fun t => by simp [exp_pos]) one_pos
lemma FF_pos {p} (h : 0<p) (d) : 0 < FF p d := by have := boys_pos (p*d); unfold FF; /-> this : 0 < boys 0 (p * d)  ⊢ 0 < 2 * √(p / π) * boys 0 (p * d) -/ positivity
lemma tint {p : ℝ} (h : 0<p) (d : ℝ) : ∫ t in Set.Ioi (0:ℝ), ov p (t^2) d = √π^3/p*boys 0 (p*d) := by
  let G (u : ℝ) := ∫ t in (0:ℝ)..u, t^(2*0)*exp (-(p*d)*t^2)
  have hG (u) : HasDerivAt G _ u := (Continuous.integral_hasStrictDerivAt (f:=fun t : ℝ => t^(2*0)*exp (-(p*d)*t^2)) (by fun_prop) 0 u).hasDerivAt
  --> hG : ∀ (u : ℝ), HasDerivAt G (u ^ (2 * 0) * rexp (-(p * d) * u ^ 2)) u
  have := integral_Ioi_of_hasDerivAt_of_nonneg' (a:=0) (g:=fun t => √π^3/p*G (t/√(p+t^2))) (g':=fun t => ov p (t^2) d) (l:=√π^3/p*G 1) (fun t _ => by
    --> t : ℝ;  x✝ : t ∈ Set.Ici 0
    --> ⊢ HasDerivAt (fun t => √π ^ 3 / p * G (t / √(p + t ^ 2))) (ov p (t ^ 2) d) t
    have q : 0<p+t^2 := by positivity
    have s := sqrt_pos.2 q
    --> s : 0 < √(p + t ^ 2)
    refine (((hG _).comp t ((hasDerivAt_id' t).fun_div (((hasDerivAt_pow 2 t).const_add p).sqrt q.ne') s.ne')).const_mul _).congr_deriv ?_
    --> ⊢ √π ^ 3 / p * ((t / √(p + t ^ 2)) ^ (2 * 0) * rexp (-(p * d) * (t / √(p + t ^ 2)) ^ 2) * ((1 * √(p + t ^ 2) - t * (↑2 * t ^ (2 - 1) / (2 * √(p + t ^ 2)))) / √(p + t ^ 2) ^ 2)) = ov p (t ^ 2) d
    rw [show -(p*d)*(t/√(p+t^2))^2 = -(p*t^2/(p+t^2))*d by rw [div_pow, sq_sqrt q.le]; ring, ov, sqrt_div pi_pos.le]
    --> ⊢ √π ^ 3 / p * ((t / √(p + t ^ 2)) ^ (2 * 0) * rexp (-(p * t ^ 2 / (p + t ^ 2)) * d) * …) = (√π / √(p + t ^ 2)) ^ 3 * rexp (-(p * t ^ 2 / (p + t ^ 2)) * d)
    norm_num; field_simp; rw [sq_sqrt q.le]; ring) (fun t _ => by unfold ov; positivity) (by
    --> ⊢ Filter.Tendsto (fun t => √π ^ 3 / p * G (t / √(p + t ^ 2))) Filter.atTop (nhds (√π ^ 3 / p * G 1))
    refine ((hG 1).continuousAt.tendsto.comp ?_).const_mul _
    --> ⊢ Filter.Tendsto (fun t => t / √(p + t ^ 2)) Filter.atTop (nhds 1)
    have := ((((Filter.tendsto_pow_atTop (α:=ℝ) two_ne_zero).const_div_atTop p).add_const 1).sqrt).inv₀ (by simp)
    --> this : Filter.Tendsto (fun x => (√(p / x ^ 2 + 1))⁻¹) Filter.atTop (nhds (√(0 + 1))⁻¹)
    simp only [zero_add, sqrt_one, inv_one] at this
    --> this : Filter.Tendsto (fun x => (√(p / x ^ 2 + 1))⁻¹) Filter.atTop (nhds 1)
    refine this.congr' ?_
    --> ⊢ (fun x => (√(p / x ^ 2 + 1))⁻¹) =ᶠ[Filter.atTop] fun t => t / √(p + t ^ 2)
    filter_upwards [Filter.eventually_gt_atTop 0] with t ht
    --> t : ℝ;  ht : 0 < t  ⊢ (√(p / t ^ 2 + 1))⁻¹ = t / √(p + t ^ 2)
    rw [div_add_one (by positivity), sqrt_div (by positivity), sqrt_sq ht.le, inv_div])
  --> this : ∫ (x : ℝ) in Set.Ioi 0, ov p (x ^ 2) d = √π ^ 3 / p * G 1 - √π ^ 3 / p * G (0 / √(p + 0 ^ 2))
  rw [this]; /-> ⊢ √π ^ 3 / p * G 1 - √π ^ 3 / p * G (0 / √(p + 0 ^ 2)) = √π ^ 3 / p * boys 0 (p * d) -/ simp [G, boys]
lemma ton {α β} [MeasurableSpace α] [MeasurableSpace β] {μ : Measure α} {ν : Measure β} [SFinite μ] [SFinite ν] {f : α → β → ℝ} {g : α → ℝ} (m : Measurable (Function.uncurry f)) (p : ∀ x y, 0 ≤ f x y) (h : ∀ x, Integrable (f x) ν ∧ ∫ y, f x y ∂ν = g x) (i : Integrable g μ) : Integrable (Function.uncurry f) (μ.prod ν) := by
  refine (integrable_prod_iff m.aestronglyMeasurable).2 ⟨.of_forall fun x => (h x).1, ?_⟩
  --> ⊢ Integrable (fun x => ∫ (y : β), ‖Function.uncurry f (x, y)‖ ∂ν) μ
  simpa [abs_of_nonneg (p _ _), (h _).2] using i
lemma gc {p : ℝ} (h : 0<p) (P C) : HI (fun x => 1/‖x-C‖*ga p P x) (√(π/p)^3*FF p (‖P-C‖^2)) := by
  have b := boys_pos (p*‖P-C‖^2)
  --> b : 0 < boys 0 (p * ‖P - C‖ ^ 2)
  refine .pos ?_ (by have := FF_pos h (‖P-C‖^2); /-> this : 0 < FF p (‖P - C‖ ^ 2)  ⊢ 0 < √(π / p) ^ 3 * FF p (‖P - C‖ ^ 2) -/ positivity)
  --> ⊢ ∫ (x : Space), 1 / ‖x - C‖ * ga p P x = √(π / p) ^ 3 * FF p (‖P - C‖ ^ 2)
  have k (t : ℝ) := gov (a:=p) (b:=t^2) (by positivity) P C
  --> k : ∀ (t : ℝ), HI (fun x => ga p P x * ga (t ^ 2) C x) (ov p (t ^ 2) (‖P - C‖ ^ 2))
  have := integral_integral_swap (ton (μ:=volume.restrict (Set.Ioi 0)) (f:=fun (t:ℝ) x => ga p P x*ga (t^2) C x) (by unfold ga; fun_prop) (fun _ _ => by unfold ga; positivity) k (.of_integral_ne_zero (by rw [tint h]; /-> ⊢ √π ^ 3 / p * boys 0 (p * ‖P - C‖ ^ 2) ≠ 0 -/ positivity)))
  --> this : ∫ (x : ℝ) in Set.Ioi 0, ∫ (y : Space), ga p P y * ga (x ^ 2) C y ∂volume = ∫ (y : Space), ∫ (x : ℝ) in Set.Ioi 0, ga p P y * ga (x ^ 2) C y ∂volume
  have e (x) : ∫ t in Set.Ioi (0:ℝ), ga p P x*ga (t^2) C x = √π/2*(1/‖x-C‖*ga p P x) := by
    simp_rw [show ∀ t:ℝ, ga (t^2) C x = exp (-‖x-C‖^2*t^2) from fun t => by unfold ga; /-> t : ℝ  ⊢ rexp (-t ^ 2 * ‖x - C‖ ^ 2) = rexp (-‖x - C‖ ^ 2 * t ^ 2) -/ ring_nf]
    --> ⊢ ∫ (t : ℝ) in Set.Ioi 0, ga p P x * rexp (-‖x - C‖ ^ 2 * t ^ 2) = √π / 2 * (1 / ‖x - C‖ * ga p P x)
    rw [integral_const_mul, integral_gaussian_Ioi, sqrt_div pi_pos.le, sqrt_sq (norm_nonneg _)]; /-> ⊢ ga p P x * (√π / ‖x - C‖ / 2) = √π / 2 * (1 / ‖x - C‖ * ga p P x) -/ ring
  simp_rw [(k _).2, e] at this
  --> this : ∫ (x : ℝ) in Set.Ioi 0, ov p (x ^ 2) (‖P - C‖ ^ 2) = ∫ (y : Space), √π / 2 * (1 / ‖y - C‖ * ga p P y) ∂volume
  rw [tint h, integral_const_mul] at this
  --> this : √π ^ 3 / p * boys 0 (p * ‖P - C‖ ^ 2) = √π / 2 * ∫ (a : Space), 1 / ‖a - C‖ * ga p P a ∂volume
  apply mul_left_cancel₀ (a:=√π/2) (by positivity)
  --> ⊢ √π / 2 * ∫ (x : Space), 1 / ‖x - C‖ * ga p P x = √π / 2 * (√(π / p) ^ 3 * FF p (‖P - C‖ ^ 2))
  rw [← this, FF, sqrt_div pi_pos.le, sqrt_div h.le]; field_simp; /-> ⊢ √p ^ 2 = p -/ rw [sq_sqrt h.le]
lemma gv {a b : ℝ} (h : 0<a+b) (A B C) : HI (fun x => 1/‖x-C‖*(ga a A x*ga b B x)) (ov a b (‖A-B‖^2)*FF (a+b) (‖cen a b A B-C‖^2)) :=
  ((gc h (cen a b A B) C).cm (exp (-(a*b/(a+b))*‖A-B‖^2))).cg (fun x => by rw [gm h]; ring) (by rw [ov]; /-> ⊢ √(π / (a + b)) ^ 3 * rexp (-(a * b / (a + b)) * ‖A - B‖ ^ 2) * FF (a + b) (‖cen a b A B - C‖ ^ 2) = rexp (-(a * b / (a + b)) * ‖A - B‖ ^ 2) * (√(π / (a + b)) ^ 3 * FF (a + b) (‖cen a b A B - C‖ ^ 2)) -/ ring)
lemma gcc {p q : ℝ} (h : 0<p) (k : 0<q) (P Q) : HI (fun x : Space × Space => 1/‖x.1-x.2‖*(ga p P x.1*ga q Q x.2)) (√(π/p)^3*√(π/q)^3*FF (p*q/(p+q)) (‖P-Q‖^2)) := by
  have a (z : Space) : HI (fun y => 1/‖z‖*(ga p P (y+z)*ga q Q y)) (√(π/(p+q))^3*(1/‖z-0‖*ga (p*q/(p+q)) (P-Q) z)) :=
    ((gov (add_pos h k) (P-z) Q).cm (1/‖z‖)).cg (fun y => by unfold ga; rw [show y-(P-z)=y+z-P by abel]) (by
      --> z : Space
      --> ⊢ √(π / (p + q)) ^ 3 * (1 / ‖z - 0‖ * ga (p * q / (p + q)) (P - Q) z) = 1 / ‖z‖ * ov p q (‖P - z - Q‖ ^ 2)
      rw [ov, ga, sub_zero, norm_sub_rev z, sub_right_comm]; /-> ⊢ √(π / (p + q)) ^ 3 * (1 / ‖z‖ * rexp (-(p * q / (p + q)) * ‖P - z - Q‖ ^ 2)) = 1 / ‖z‖ * (√(π / (p + q)) ^ 3 * rexp (-(p * q / (p + q)) * ‖P - z - Q‖ ^ 2)) -/ ring)
  have b := (gc (p:=p*q/(p+q)) (by positivity) (P-Q) 0).cm (√(π/(p+q))^3)
  --> b : HI (fun x => √(π / (p + q)) ^ 3 * (1 / ‖x - 0‖ * ga (p * q / (p + q)) (P - Q) x)) (√(π / (p + q)) ^ 3 * (√(π / (p * q / (p + q))) ^ 3 * FF (p * q / (p + q)) (‖P - Q - 0‖ ^ 2)))
  have i := ton (f:=fun z y : Space => 1/‖z‖*(ga p P (y+z)*ga q Q y)) (by unfold ga; fun_prop) (fun _ _ => by unfold ga; positivity) a b.1
  --> i : Integrable (Function.uncurry fun z y => 1 / ‖z‖ * (ga p P (y + z) * ga q Q y)) (volume.prod volume)
  have c : HI _ _ := ⟨i, (integral_prod _ i).trans ((integral_congr_ae (.of_forall fun z => (a z).2)).trans b.2)⟩
  --> c : HI (Function.uncurry fun z y => 1 / ‖z‖ * (ga p P (y + z) * ga q Q y)) (√(π / (p + q)) ^ 3 * (√(π / (p * q / (p + q))) ^ 3 * FF (p * q / (p + q)) (‖P - Q - 0‖ ^ 2)))
  refine (c.mp ⟨⟨fun x : Space × Space => (x.1-x.2,x.2), fun x => (x.1+x.2,x.2), fun _ => by simp, fun _ => by simp⟩, (measurable_fst.sub measurable_snd).prodMk measurable_snd, (measurable_fst.add measurable_snd).prodMk measurable_snd⟩ (measurePreserving_sub_prod volume volume)).cg (fun x => by simp) ?_
  --> ⊢ √(π / p) ^ 3 * √(π / q) ^ 3 * FF (p * q / (p + q)) (‖P - Q‖ ^ 2) = √(π / (p + q)) ^ 3 * (√(π / (p * q / (p + q))) ^ 3 * FF (p * q / (p + q)) (‖P - Q - 0‖ ^ 2))
  rw [sub_zero, ← mul_assoc, ← mul_pow, ← mul_pow, ← sqrt_mul (by positivity), ← sqrt_mul (by positivity)]; congr 3; /-> ⊢ π / p * (π / q) = π / (p + q) * (π / (p * q / (p + q))) -/ field_simp
lemma geri {a b c d : ℝ} (h : 0<a+b) (k : 0<c+d) (A B C D) : HI (fun x : Space × Space => 1/‖x.1-x.2‖*(ga a A x.1*ga b B x.1*(ga c C x.2*ga d D x.2))) (ov a b (‖A-B‖^2)*ov c d (‖C-D‖^2)*FF ((a+b)*(c+d)/((a+b)+(c+d))) (‖cen a b A B-cen c d C D‖^2)) :=
  ((gcc h k (cen a b A B) (cen c d C D)).cm (exp (-(a*b/(a+b))*‖A-B‖^2)*exp (-(c*d/(c+d))*‖C-D‖^2))).cg (fun x => by rw [gm h, gm k]; ring) (by rw [ov, ov]; /-> ⊢ √(π / (a + b)) ^ 3 * rexp (-(a * b / (a + b)) * ‖A - B‖ ^ 2) * (√(π / (c + d)) ^ 3 * rexp (-(c * d / (c + d)) * ‖C - D‖ ^ 2)) * FF ((a + b) * (c + d) / (a + b + (c + d))) (‖cen a b A B - cen c d C D‖ ^ 2) = rexp (-(a * b / (a + b)) * ‖A - B‖ ^ 2) * rexp (-(c * d / (c + d)) * ‖C - D‖ ^ 2) * (√(π / (a + b)) ^ 3 * √(π / (c + d)) ^ 3 * FF ((a + b) * (c + d) / (a + b + (c + d))) (‖cen a b A B - cen c d C D‖ ^ 2)) -/ ring)
lemma gpsd {ι κ} (s : Finset ι) (t : Finset κ) (c : ι → ℝ) (d b : κ → ℝ) (A : ι → Space) (B : κ → Space) {a : ℝ} (h : 0<a) (k : ∀ j ∈ t, 0<b j) :
    2*∑ i ∈ s, ∑ j ∈ t, c i*d j*ov (2*a) (b j) (‖A i-B j‖^2) ≤ (∑ i ∈ s, ∑ j ∈ s, c i*c j*ov (2*a) (2*a) (‖A i-A j‖^2))+∑ i ∈ t, ∑ j ∈ t, d i*d j*ov (b i) (b j) (‖B i-B j‖^2) := by
  have h : 0<2*a := by linarith
  refine ((HI.ss s t c d fun i _ j p => gov (add_pos h (k j p)) (A i) (B j)).cm 2).le ((HI.ss s s c c fun i _ j _ => gov (add_pos h h) (A i) (A j)).add (HI.ss t t d d fun i p j q => gov (add_pos (k i p) (k j q)) (B i) (B j))) (.of_forall fun x => ?_)
  --> x : Space
  --> ⊢ 2 * ((∑ i ∈ s, c i * ga (2 * a) (A i) x) * ∑ j ∈ t, d j * ga (b j) (B j) x) ≤ (∑ i ∈ s, c i * ga (2 * a) (A i) x) * ∑ j ∈ s, c j * ga (2 * a) (A j) x + (∑ i ∈ t, d i * ga (b i) (B i) x) * ∑ j ∈ t, d j * ga (b j) (B j) x
  simp only [← sq, ← mul_assoc]; /-> ⊢ (2 * ∑ i ∈ s, c i * ga (2 * a) (A i) x) * ∑ j ∈ t, d j * ga (b j) (B j) x ≤ (∑ i ∈ s, c i * ga (2 * a) (A i) x) ^ 2 + (∑ j ∈ t, d j * ga (b j) (B j) x) ^ 2 -/ apply two_mul_le_add_sq
lemma ov2 {a : ℝ} (h : 0<a) (d) : ov (2*a) (2*a) d = ov (2*a) (2*a) 0*exp (-a*d) := by
  simp only [ov, mul_zero, exp_zero, mul_one]; congr 3; field_simp; /-> ⊢ -2 = -(1 + 1) -/ ring
lemma ov_pos {a b : ℝ} (h : 0<a) (k : 0<b) (d) : 0<ov a b d := by unfold ov; positivity
abbrev Cf (n : ℕ) := Fin n → Space
lemma HI.one {n} (i : Fin n) {f : Fin n → Space → ℝ} {v : Fin n → ℝ} (h : ∀ k, HI (f k) (v k)) {g w} (a : HI g w) : HI (fun x : Cf n => g (x i)*∏ k ∈ univ.erase i, f k (x k)) (w*∏ k ∈ univ.erase i, v k) := …  -- left out, as it's much like another proof
lemma HI.two {n} (i j : Fin (n+2)) (ne : j≠i) {f : Fin (n+2) → Space → ℝ} {v : Fin (n+2) → ℝ} (h : ∀ k, HI (f k) (v k)) {g : Space × Space → ℝ} {w} (a : HI g w) : HI (fun x : Cf (n+2) => g (x i,x j)*∏ k ∈ (univ.erase i).erase j, f k (x k)) (w*∏ k ∈ (univ.erase i).erase j, v k) := …  -- left out, as it's proved elsewhere
lemma li_of {α} [MeasureSpace α] [NormedAddCommGroup α] [ProperSpace α] [BorelSpace α] {f g : α → ℝ} (h : Integrable fun x => f x*g x) (c : Continuous g) (p : ∀ x, 0<g x) : LocallyIntegrable f := by
  refine locallyIntegrable_iff.2 fun k hk => ?_
  --> k : Set α;  hk : IsCompact k  ⊢ IntegrableOn f k volume
  simpa [(p _).ne'] using h.integrableOn.mul_continuousOn (c.inv₀ fun x => (p x).ne').continuousOn hk
lemma li1 (i : Fin 34) {v : Space → ℝ} (h : Integrable fun x => v x*ga 1 0 x) : LocallyIntegrable fun x : Cf 34 => v (x i) := by
  have := (HI.one i (fun _ => gi one_pos 0) (.of h)).1
  --> this : Integrable (fun x => v (x i) * ga 1 0 (x i) * ∏ k ∈ univ.erase i, ga 1 0 (x k)) volume
  simp only [mul_assoc] at this
  --> this : Integrable (fun x => v (x i) * (ga 1 0 (x i) * ∏ k ∈ univ.erase i, ga 1 0 (x k))) volume
  exact li_of this (by fun_prop) fun x => by unfold ga; /-> x : Cf 34  ⊢ 0 < rexp (-1 * ‖x i - 0‖ ^ 2) * ∏ k ∈ univ.erase i, rexp (-1 * ‖x k - 0‖ ^ 2) -/ positivity
lemma li2 (i j : Fin 34) : LocallyIntegrable fun x : Cf 34 => 1/‖x i-x j‖ := by
  by_cases e : j=i
  --> e : j = i
  · simpa [e] using locallyIntegrable_const _
  --> e : ¬j = i
  have := (HI.two (n:=32) i j e (fun _ => gi one_pos 0) (gcc one_pos one_pos 0 0)).1
  --> this : Integrable (fun x => 1 / ‖(x i, x j).1 - (x i, x j).2‖ * (ga 1 0 (x i, x j).1 * ga 1 0 (x i, x j).2) * ∏ k ∈ (univ.erase i).erase j, ga 1 0 (x k)) volume
  simp only [mul_assoc] at this
  --> this : Integrable (fun x => 1 / ‖x i - x j‖ * (ga 1 0 (x i) * (ga 1 0 (x j) * …))) volume
  exact li_of this (by fun_prop) fun x => by unfold ga; /-> x : Cf 34  ⊢ 0 < rexp (-1 * ‖x i - 0‖ ^ 2) * (rexp (-1 * ‖x j - 0‖ ^ 2) * ∏ k ∈ (univ.erase i).erase j, rexp (-1 * ‖x k - 0‖ ^ 2)) -/ positivity
def Sm {E} [NormedAddCommGroup E] [NormedSpace ℝ E] (u : E → ℝ) := ContDiff ℝ (⊤:ℕ∞) u
section
variable {E : Type} [NormedAddCommGroup E] [NormedSpace ℝ E] {u : E → ℝ}
lemma Sm.d (h : Sm u) (x) : HasFDerivAt u (fderiv ℝ u x) x := (ContDiff.differentiable h (by simp) x).hasFDerivAt
lemma Sm.c (h : Sm u) : Continuous u := ContDiff.continuous h
lemma Sm.fd (h : Sm u) : ContDiff ℝ (⊤:ℕ∞) (fderiv ℝ u) := (contDiff_infty_iff_fderiv.1 h).2
end
lemma cell (g : ℕ → ℝ) (n : ℕ) {r : ℝ} (a : g 0 ≤ r) (b : r ≤ g n) (p : 0<n := by norm_num) : ∃ j<n, g j ≤ r ∧ r ≤ g (j+1) := by
  induction n, p using Nat.le_induction with
  --> b : r ≤ g (Nat.succ 0)  ⊢ ∃ j < Nat.succ 0, g j ≤ r ∧ r ≤ g (j + 1)
  | base => exact ⟨0, by simp, a, b⟩
  | succ n _ ih =>
    --> hmn✝ : Nat.succ 0 ≤ n;  ih : r ≤ g n → ∃ j < n, g j ≤ r ∧ r ≤ g (j + 1);  b : r ≤ g (n + 1)
    --> ⊢ ∃ j < n + 1, g j ≤ r ∧ r ≤ g (j + 1)
    rcases le_total r (g n) with h|h
    --> h : r ≤ g n
    · obtain ⟨j,p,q⟩ := ih h; /-> j : ℕ;  p : j < n;  q : g j ≤ r ∧ r ≤ g (j + 1) -/ exact ⟨j, by omega, q⟩
    --> h : g n ≤ r
    · exact ⟨n, by omega, h, b⟩
def k1 (u : Space → ℝ) (x) := ∑ k, pd k u x^2/2
lemma k1_c {u} (h : Sm u) : Continuous (k1 u) := by have := h.fd.continuous; unfold k1 pd; /-> this : Continuous (fderiv ℝ u)  ⊢ Continuous fun x => ∑ k, (fderiv ℝ u x) (EuclideanSpace.single k 1) ^ 2 / 2 -/ fun_prop
lemma limul {α} [MeasureSpace α] [NormedAddCommGroup α] [ProperSpace α] [BorelSpace α] {f g : α → ℝ} (h : LocallyIntegrable f) (c : Continuous g) : LocallyIntegrable fun x => f x*g x :=
  locallyIntegrable_iff.2 fun k hk => (h.integrableOn_isCompact hk).mul_continuousOn c.continuousOn hk
lemma ibl {f : Space → ℝ} (h : LocallyIntegrable f) (r : ℝ) : Integrable fun x => if ‖x‖ ≤ r then f x else 0 := by
  refine ((h.integrableOn_isCompact (isCompact_closedBall 0 r)).integrable_indicator measurableSet_closedBall).congr (.of_forall fun x => ?_)
  --> x : Space  ⊢ (Metric.closedBall 0 r).indicator f x = (fun x => if ‖x‖ ≤ r then f x else 0) x
  simp [Set.indicator]
def Ob (V : Space → ℝ) (B : Set Space) (t : ℝ) : Prop := ∃ (ι : Type) (_ : Fintype ι) (f : ι → Space → ℝ), (∀ a, Integrable (f a) ∧ MemLp (f a) 2) ∧ ∑ a, ∫ x, f a x^2 ≤ t ∧
  ∀ u, Sm u → 0 ≤ (∫ x, B.indicator (k1 u) x+V x*u x^2)+∑ a, (∫ x, f a x*u x)^2
def Facts.f0 (F : Facts) := F.1
def Facts.f1 (F : Facts) := F.2.1
def Facts.f2 (F : Facts) := F.2.2.1
def Facts.f3 (F : Facts) := F.2.2.2.1
def Facts.f4 (F : Facts) := F.2.2.2.2.1
def Facts.f5 (F : Facts) := F.2.2.2.2.2.1
def Facts.f6 (F : Facts) := F.2.2.2.2.2.2.1
def Facts.f7 (F : Facts) := F.2.2.2.2.2.2.2.1
def Facts.f8 (F : Facts) := F.2.2.2.2.2.2.2.2.1
def Facts.f9 (F : Facts) := F.2.2.2.2.2.2.2.2.2.1
def Facts.f10 (F : Facts) := F.2.2.2.2.2.2.2.2.2.2.1
def Facts.f11 (F : Facts) := F.2.2.2.2.2.2.2.2.2.2.2.1
def Facts.f12 (F : Facts) := F.2.2.2.2.2.2.2.2.2.2.2.2.1
def Facts.f13 (F : Facts) := F.2.2.2.2.2.2.2.2.2.2.2.2.2.1
def Facts.f14 (F : Facts) := F.2.2.2.2.2.2.2.2.2.2.2.2.2.2.1
def Facts.f15 (F : Facts) := F.2.2.2.2.2.2.2.2.2.2.2.2.2.2.2.1
def Facts.f16 (F : Facts) := F.2.2.2.2.2.2.2.2.2.2.2.2.2.2.2.2.1
def Facts.f17 (F : Facts) := F.2.2.2.2.2.2.2.2.2.2.2.2.2.2.2.2.2.1
def Facts.f18 (F : Facts) := F.2.2.2.2.2.2.2.2.2.2.2.2.2.2.2.2.2.2.1
def Facts.f19 (F : Facts) := F.2.2.2.2.2.2.2.2.2.2.2.2.2.2.2.2.2.2.2.1
def Facts.f20 (F : Facts) := F.2.2.2.2.2.2.2.2.2.2.2.2.2.2.2.2.2.2.2.2.1
def Facts.f21 (F : Facts) := F.2.2.2.2.2.2.2.2.2.2.2.2.2.2.2.2.2.2.2.2.2.1
def Facts.f22 (F : Facts) := F.2.2.2.2.2.2.2.2.2.2.2.2.2.2.2.2.2.2.2.2.2.2.1
def Rc (c : ℕ) : Space := !₂[RX c, RY c, RZ c]
lemma Rc_a (c k) : Rc c k = RR c k := by fin_cases k <;> simp [Rc, RR]
def Xc (a : ℕ) : Space := .toLp 2 fun k => XX a k
def vn (x : Space) := ∑ c ∈ range 5, ZZ c*(1/‖x-Rc c‖)
def V0 (x : Cf 34) := 1/2*∑ i, ∑ j, 1/‖x i-x j‖-∑ i, vn (x i)
lemma cii {f : ℝ → ℝ} {a b} (h : Continuous f := by fun_prop) : IntervalIntegrable f volume a b := h.intervalIntegrable _ _
abbrev S2 := Metric.sphere (0:Space) 1
def sm : Measure S2 := (volume : Measure Space).toSphere
instance : IsFiniteMeasure sm := by unfold sm; infer_instance
lemma sint {f : S2 → ℝ} (h : Continuous f) : Integrable f sm := h.integrable_of_hasCompactSupport (.of_compactSpace _)
lemma scont {f : ℝ → S2 → ℝ} (h : Continuous (Function.uncurry f)) : Continuous fun r => ∫ w, f r w ∂sm := by
  simpa using continuous_parametric_integral_of_continuous (μ:=sm) h isCompact_univ
lemma sder {f g : ℝ → S2 → ℝ} (a : ∀ r, Continuous (f r)) (b : Continuous (Function.uncurry g)) (d : ∀ r w, HasDerivAt (f · w) (g r w) r) (r) : HasDerivAt (fun r => ∫ w, f r w ∂sm) (∫ w, g r w ∂sm) r := …  -- left out, as it's proved elsewhere
open Pointwise in
lemma sinv (e : Space ≃ₗᵢ[ℝ] Space) {f : Space → ℝ} (h : Continuous f) : ∫ w, f (e w) ∂sm = ∫ w, f w ∂sm := …  -- left out, as it's proved elsewhere
def SA : Subalgebra ℝ (Space → ℝ) where
  carrier := {u | Sm u}
  mul_mem' a b := show Sm _ from ContDiff.mul (show Sm _ from a) (show Sm _ from b)
  add_mem' a b := show Sm _ from ContDiff.add (show Sm _ from a) (show Sm _ from b)
  algebraMap_mem' _ := show Sm _ from contDiff_const
@[simp] lemma mneg (a b : SA) : a* -b = -(a*b) := by ring
@[fun_prop] lemma SA.c (u : SA) : Continuous u.1 := Sm.c u.2
def av : SA →ₗ[ℝ] ℝ where
  toFun u := ∫ w, u.1 w ∂sm
  map_add' u v := integral_add (sint (by fun_prop)) (sint (by fun_prop))
  map_smul' c u := integral_const_mul c _
lemma av_sq (u : SA) : 0 ≤ av (u*u) := integral_nonneg fun _ => mul_self_nonneg _
def xx (k : Fin 3) : SA := ⟨fun x => x k, show Sm _ from (EuclideanSpace.proj k : Space →L[ℝ] ℝ).contDiff⟩
def dr (k : Fin 3) : Derivation ℝ SA SA := Derivation.mk' ⟨⟨fun u => ⟨pd k u.1, (Sm.fd u.2).clm_apply contDiff_const⟩, fun u v => by
  --> ⊢ ⟨pd k ↑(u + v), ⋯⟩ = ⟨pd k ↑u, ⋯⟩ + ⟨pd k ↑v, ⋯⟩
  ext x; simp [pd, ((Sm.d u.2 x).add (Sm.d v.2 x)).fderiv]⟩, fun c u => by ext x; simp [pd, ((Sm.d u.2 x).const_smul c).fderiv]⟩ fun u v => by
  --> ⊢ { toFun := fun u => ⟨pd k ↑u, ⋯⟩, map_add' := ⋯, map_smul' := ⋯ } (u * v) = u • { toFun := fun u => ⟨pd k ↑u, ⋯⟩, map_add' := ⋯, map_smul' := ⋯ } v + v • { toFun := fun u => ⟨pd k ↑u, ⋯⟩, map_add' := ⋯, map_smul' := ⋯ } u
  ext x; /-> x : Space  ⊢ ↑(… (u * v)) x = ↑(… + …) x -/ simp [pd, ((Sm.d u.2 x).mul (Sm.d v.2 x)).fderiv]
lemma dr_x (k j) : dr k (xx j) = if j=k then 1 else 0 := by
  ext x
  --> x : Space  ⊢ ↑((dr k) (xx j)) x = ↑(if j = k then 1 else 0) x
  change fderiv ℝ (EuclideanSpace.proj j : Space →L[ℝ] ℝ) x _ = _
  --> ⊢ (fderiv ℝ (⇑(EuclideanSpace.proj j)) x) (EuclideanSpace.single k 1) = ↑(if j = k then 1 else 0) x
  rw [ContinuousLinearMap.fderiv]; /-> ⊢ (EuclideanSpace.proj j) (EuclideanSpace.single k 1) = ↑(if j = k then 1 else 0) x -/ split_ifs <;> simp [*]
def LL (k : Fin 3) : Derivation ℝ SA SA := xx k • dr (k+1) - xx (k+1) • dr k
lemma LL_e (k u) : LL k u = xx k*dr (k+1) u-xx (k+1)*dr k u := rfl
lemma LL_a (k u x) : (LL k u).1 x = x k*pd (k+1) u.1 x-x (k+1)*pd k u.1 x := rfl
lemma av_L (k u) : av (LL k u) = 0 := by
  let e (k : Fin 3) : Space := EuclideanSpace.single k 1
  let P (x : Space) := x k•e k+x (k+1)•e (k+1)
  let J (x : Space) := x k•e (k+1)-x (k+1)•e k
  have cf := (Sm.fd u.2).continuous
  --> cf : Continuous (fderiv ℝ ↑u)
  have d := sder (f:=fun t w => u.1 (w+((cos t-1)•P w+sin t•J w))) (g:=fun t w => fderiv ℝ u.1 (w+((cos t-1)•P w+sin t•J w)) ((-sin t)•P w+cos t•J w)) (fun _ => by fun_prop) (by fun_prop) (fun t w =>
    (Sm.d u.2 _).comp_hasDerivAt t (((((hasDerivAt_cos t).sub_const 1).smul_const _).add ((hasDerivAt_sin t).smul_const _)).const_add _)) 0
  --> d : HasDerivAt (fun r => ∫ (w : ↑S2), ↑u (↑w + ((cos r - 1) • P ↑w + sin r • J ↑w)) ∂sm) (∫ (w : ↑S2), (fderiv ℝ (↑u) (↑w + ((cos 0 - 1) • P ↑w + sin 0 • J ↑w))) (-sin 0 • P ↑w + cos 0 • J ↑w) ∂sm) 0
  have c (t : ℝ) : ∫ w, u.1 (w+((cos t-1)•P w+sin t•J w)) ∂sm = av u :=
    sinv (LinearIsometry.toLinearIsometryEquiv ⟨⟨⟨fun x => x+((cos t-1)•P x+sin t•J x), fun x y => by simp [P,J]; module⟩, fun c x => by simp [P,J]; module⟩, fun x => by
      --> t : ℝ;  x : Space
      --> ⊢ ‖{ toFun := fun x => x + ((cos t - 1) • P x + sin t • J x), map_add' := ⋯, map_smul' := ⋯ } x‖ = ‖x‖
      rw [← sq_eq_sq₀ (norm_nonneg _) (norm_nonneg _), nsq, nsq]
      --> ⊢ ∑ k_1, (… x).ofLp k_1 ^ 2 = ∑ k, x.ofLp k ^ 2
      have := sin_sq_add_cos_sq t
      --> this : sin t ^ 2 + cos t ^ 2 = 1
      fin_cases k <;> simp [P,J,e,Fin.sum_univ_three] <;> grind⟩ rfl) (SA.c u)
  simp_rw [c] at d
  --> d : HasDerivAt (fun r => av u) … 0
  simpa [av, LL_a, pd, J, e] using d.unique (hasDerivAt_const _ _)
def Lp2 : Module.End ℝ SA := -∑ k, (LL k).toLinearMap ∘ₗ (LL k).toLinearMap
lemma Lp2_a (u) : Lp2 u = -∑ k, LL k (LL k u) := by simp [Lp2]
def BB (u v : SA) := ∑ k, av (LL k u*LL k v)
lemma BB_e (u v) : BB u v = av (u*Lp2 v) := by
  rw [Lp2_a, mneg, mul_sum, map_neg, map_sum, ← sum_neg_distrib]
  --> ⊢ BB u v = ∑ x, -av (u * (LL x) ((LL x) v))
  refine sum_congr rfl fun k _ => ?_
  --> k : Fin 3;  x✝ : k ∈ univ  ⊢ av ((LL k) u * (LL k) v) = -av (u * (LL k) ((LL k) v))
  have := av_L k (u*LL k v)
  --> this : av ((LL k) (u * (LL k) v)) = 0
  simp only [Derivation.leibniz, smul_eq_mul, map_add] at this
  --> this : av (u * (LL k) ((LL k) v)) + av ((LL k) v * (LL k) u) = 0
  rw [mul_comm]; /-> ⊢ av ((LL k) v * (LL k) u) = -av (u * (LL k) ((LL k) v)) -/ linarith
lemma BB_s (u v) : BB u v = BB v u := by simp [BB, mul_comm]
def r2 : SA := xx 0^2+xx 1^2+xx 2^2
lemma av_r (u) : av (r2*u) = av u := integral_congr_ae (.of_forall fun w => by
  --> ⊢ (fun w => ↑(r2 * u) ↑w) w = (fun w => ↑u ↑w) w
  have := nsq w; simp [Fin.sum_univ_three] at this; /-> this : 1 = (↑w).ofLp 0 ^ 2 + (↑w).ofLp 1 ^ 2 + (↑w).ofLp 2 ^ 2 -/ simp [r2, xx, ← this])
def Eg (l : ℕ) : Submodule ℝ SA where
  carrier := {p | ∀ u, av (u*Lp2 p) = l*(l+1)*av (u*p)}
  add_mem' a b u := by simp only [map_add, mul_add u, a u, b u]; /-> ⊢ ↑l * (↑l + 1) * av (u * a✝) + ↑l * (↑l + 1) * av (u * b✝) = ↑l * (↑l + 1) * (av (u * a✝) + av (u * b✝)) -/ ring
  zero_mem' u := by simp
  smul_mem' c p a u := by simp [a u]; /-> ⊢ c * (↑l * (↑l + 1) * av (u * p)) = ↑l * (↑l + 1) * (c * av (u * p)) -/ ring
lemma Eg_e {l p} (h : p ∈ Eg l) (u) : BB u p = l*(l+1)*av (u*p) := (BB_e _ _).trans (h u)
lemma Eg_o {l m p q} (h : p ∈ Eg l) (k : q ∈ Eg m) (n : l< m) : av (p*q) = 0 := by
  have a := Eg_e h q
  --> a : BB q p = ↑l * (↑l + 1) * av (q * p)
  rw [BB_s, Eg_e k, mul_comm q] at a
  --> a : ↑m * (↑m + 1) * av (p * q) = ↑l * (↑l + 1) * av (p * q)
  refine (mul_eq_mul_right_iff.1 a).resolve_left (ne_of_gt ?_); /-> ⊢ ↑l * (↑l + 1) < ↑m * (↑m + 1) -/ gcongr
def mo (a b c : ℕ) : SA := xx 0^a*xx 1^b*xx 2^c
lemma Lmo (a b c : ℕ) : Lp2 (mo a b c) = ((a+b+c)*(a+b+c+1))•mo a b c-r2*((a*(a-1))•mo (a-2) b c+(b*(b-1))•mo a (b-2) c+(c*(c-1))•mo a b (c-2)) := by
  have h (a b c) (k) : LL k (mo a b c) = ![b•mo (a+1) (b-1) c-a•mo (a-1) (b+1) c, c•mo a (b+1) (c-1)-b•mo a (b-1) (c+1), a•mo (a-1) b (c+1)-c•mo (a+1) b (c-1)] k := by
    fin_cases k <;> simp [LL_e, mo, dr_x] <;> ring
  simp only [Lp2_a, Fin.sum_univ_three, h, Matrix.cons_val, map_sub, map_nsmul]
  ext x
  --> x : Space  ⊢ (long)
  simp only [mo, r2, nsmul_eq_mul, Subalgebra.coe_mul, Subalgebra.coe_add, Subalgebra.coe_sub, Subalgebra.coe_neg, Subalgebra.coe_pow, Pi.mul_apply, Pi.add_apply, Pi.sub_apply, Pi.neg_apply, Pi.pow_apply, show ∀ n : ℕ, (n:SA).1 x=n from fun _ => rfl]
  rcases a with _|_|a <;> rcases b with _|_|b <;> rcases c with _|_|c <;> simp only [Nat.succ_sub_succ, Nat.sub_zero, Nat.zero_sub] <;> push_cast <;> ring
def Lo : Submodule ℝ SA := .span ℝ (insert 1 (Set.range xx))
lemma Eg1 : 1 ∈ Eg 0 := fun u => by simp [Lp2_a]
lemma Lx (k) : Lp2 (xx k) = (2:ℝ)•xx k := by
  rw [two_smul]; /-> ⊢ Lp2 (xx k) = xx k + xx k -/ fin_cases k <;> simp [Lp2_a, Fin.sum_univ_three, LL_e, dr_x]
lemma Egx (k) : xx k ∈ Eg 1 := fun u => by simp [Lx]; /-> ⊢ 2 = 1 + 1 ∨ av (u * xx k) = 0 -/ norm_num
def Ee (l : ℕ) : Submodule ℝ SA := if l<2 then Eg l ⊓ Lo else Eg l
lemma Ee_le (l) : Ee l ≤ Eg l := by unfold Ee; /-> ⊢ (if l < 2 then Eg l ⊓ Lo else Eg l) ≤ Eg l -/ split_ifs <;> simp
def Fl : ℕ → Submodule ℝ SA
  | 0 => ⊥
  | n+1 => Fl n ⊔ Ee n
lemma Fl_m : Monotone Fl := monotone_nat_of_le_succ fun _ => le_sup_left
lemma Fl_s (n m : ℕ) (h : n ≤ m) : ∀ p ∈ Fl n, ∃ q ∈ Fl n, ∀ u, av (u*Lp2 q) = m*(m+1)*av (u*q)-av (u*p) := by
  induction n with
  --> h : 0 ≤ m
  --> ⊢ ∀ p ∈ Fl 0, ∃ q ∈ Fl 0, ∀ (u : ↥SA), av (u * Lp2 q) = ↑m * (↑m + 1) * av (u * q) - av (u * p)
  | zero => simp [Fl]
  | succ n ih =>
    --> ih : n ≤ m → ∀ p ∈ Fl n, ∃ q ∈ Fl n, ∀ (u : ↥SA), av (u * Lp2 q) = ↑m * (↑m + 1) * av (u * q) - av (u * p)
    --> h : n + 1 ≤ m
    --> ⊢ ∀ p ∈ Fl (n + 1), ∃ q ∈ Fl (n + 1), ∀ (u : ↥SA), av (u * Lp2 q) = ↑m * (↑m + 1) * av (u * q) - av (u * p)
    intro p hp
    --> p : ↥SA;  hp : p ∈ Fl (n + 1)
    obtain ⟨a,ha,b,hb,rfl⟩ := Submodule.mem_sup.1 hp
    --> a : ↥SA;  ha : a ∈ Fl n;  b : ↥SA;  hb : b ∈ Ee n;  hp : a + b ∈ Fl (n + 1)
    --> ⊢ ∃ q ∈ Fl (n + 1), ∀ (u : ↥SA), av (u * Lp2 q) = ↑m * (↑m + 1) * av (u * q) - av (u * (a + b))
    obtain ⟨q,hq,e⟩ := ih (by omega) a ha
    --> q : ↥SA;  hq : q ∈ Fl n;  e : ∀ (u : ↥SA), av (u * Lp2 q) = ↑m * (↑m + 1) * av (u * q) - av (u * a)
    have : (0:ℝ) < m*(m+1)-n*(n+1) := by have : n< m := h; rw [sub_pos]; /-> ⊢ ↑n * (↑n + 1) < ↑m * (↑m + 1) -/ gcongr
    refine ⟨q+(m*(m+1)-n*(n+1):ℝ)⁻¹•b, Submodule.add_mem_sup hq (Submodule.smul_mem _ _ hb), fun u => ?_⟩
    --> u : ↥SA
    --> ⊢ av (u * Lp2 (q + (↑m * (↑m + 1) - ↑n * (↑n + 1))⁻¹ • b)) = ↑m * (↑m + 1) * av (u * (q + (↑m * (↑m + 1) - ↑n * (↑n + 1))⁻¹ • b)) - av (u * (a + b))
    simp only [map_add, mul_add u, e, map_smul, mul_smul_comm, Ee_le _ hb u, smul_eq_mul]; field_simp; /-> ⊢ (↑m * (↑m + 1) * av (u * q) - av (u * a)) * (↑m * (↑m + 1) - ↑n * (↑n + 1)) + ↑n * (↑n + 1) * av (u * b) = ↑m * (↑m + 1) * (av (u * q) * (↑m * (↑m + 1) - ↑n * (↑n + 1)) + av (u * b)) - (↑m * (↑m + 1) - ↑n * (↑n + 1)) * (av (u * a) + av (u * b)) -/ ring
lemma mo_F (n : ℕ) : ∀ a b c, a+b+c<n → mo a b c ∈ Fl n := by
  induction n with
  --> ⊢ ∀ (a b c : ℕ), a + b + c < 0 → mo a b c ∈ Fl 0
  | zero => simp
  | succ n ih =>
    --> ih : ∀ (a b c : ℕ), a + b + c < n → mo a b c ∈ Fl n
    --> ⊢ ∀ (a b c : ℕ), a + b + c < n + 1 → mo a b c ∈ Fl (n + 1)
    intro a b c h
    --> a b c : ℕ;  h : a + b + c < n + 1
    by_cases k : a+b+c<n
    --> k : a + b + c < n
    · exact Submodule.mem_sup_left (ih _ _ _ k)
    --> k : ¬a + b + c < n
    have e : a+b+c=n := by omega
    by_cases s : n<2
    --> s : n < 2
    · apply Submodule.mem_sup_right; rw [Ee, if_pos s]
      --> ⊢ mo a b c ∈ Eg n ⊓ Lo
      have x (k) : xx k ∈ Lo := Submodule.subset_span (by simp)
      have o : 1 ∈ Lo := Submodule.subset_span (by simp)
      subst e
      --> ih : ∀ (a_1 b_1 c_1 : ℕ), a_1 + b_1 + c_1 < a + b + c → mo a_1 b_1 c_1 ∈ Fl (a + b + c)
      --> h : a + b + c < a + b + c + 1;  k : ¬a + b + c < a + b + c;  s : a + b + c < 2
      --> ⊢ mo a b c ∈ Eg (a + b + c) ⊓ Lo
      rcases (by omega : (a=0∧b=0∧c=0)∨(a=1∧b=0∧c=0)∨(a=0∧b=1∧c=0)∨(a=0∧b=0∧c=1)) with h|h|h|h <;> simp [h, mo, x, o, Eg1, Egx]
    --> s : ¬n < 2
    have t (a : ℕ) (p) (h : 2 ≤ a → p ∈ Fl n) : (a*(a-1))•p ∈ Fl n := by
      rcases a with _|_|a
      --> k : ¬a + b + c < n;  e : a + b + c = n;  h : 2 ≤ 0 → p ∈ Fl n  ⊢ (0 * (0 - 1)) • p ∈ Fl n
      · simp
      --> k : ¬a + b + c < n;  e : a + b + c = n;  h : 2 ≤ 0 + 1 → p ∈ Fl n
      --> ⊢ ((0 + 1) * (0 + 1 - 1)) • p ∈ Fl n
      · simp
      --> h : 2 ≤ a + 1 + 1 → p ∈ Fl n  ⊢ ((a + 1 + 1) * (a + 1 + 1 - 1)) • p ∈ Fl n
      · exact nsmul_mem (h (by omega)) _
    obtain ⟨q,hq,k⟩ := Fl_s n n le_rfl _ (add_mem (add_mem (t a _ fun _ => ih (a-2) b c (by omega)) (t b _ fun _ => ih a (b-2) c (by omega))) (t c _ fun _ => ih a b (c-2) (by omega)))
    --> q : ↥SA;  hq : q ∈ Fl n
    --> k : ∀ (u : ↥SA), av (u * Lp2 q) = ↑n * (↑n + 1) * av (u * q) - av (u * ((a * (a - 1)) • mo (a - 2) b c + (b * (b - 1)) • mo a (b - 2) c + (c * (c - 1)) • mo a b (c - 2)))
    refine Submodule.mem_sup.2 ⟨q,hq,mo a b c-q,?_,by ring⟩
    --> ⊢ mo a b c - q ∈ Ee n
    rw [Ee, if_neg s]; intro u
    --> u : ↥SA  ⊢ av (u * Lp2 (mo a b c - q)) = ↑n * (↑n + 1) * av (u * (mo a b c - q))
    simp only [map_sub, mul_sub u, k, Lmo, mul_left_comm u r2, av_r, e]
    --> ⊢ av (u * (n * (n + 1)) • mo a b c) - av (u * ((a * (a - 1)) • mo (a - 2) b c + (b * (b - 1)) • mo a (b - 2) c + (c * (c - 1)) • mo a b (c - 2))) - (↑n * (↑n + 1) * av (u * q) - av (u * ((a * (a - 1)) • mo (a - 2) b c + (b * (b - 1)) • mo a (b - 2) c + (c * (c - 1)) • mo a b (c - 2)))) = ↑n * (↑n + 1) * (av (u * mo a b c) - av (u * q))
    rw [mul_smul_comm, map_nsmul]; simp; /-> ⊢ ↑n * (↑n + 1) * av (u * mo a b c) - ↑n * (↑n + 1) * av (u * q) = … -/ ring
lemma Fl_b (n : ℕ) : ∀ p ∈ Fl n, ∀ u, (∀ q ∈ Lo, av (u*q)=0) → 6*(av (u*u)-av ((u-p)*(u-p))) ≤ BB u u := by
  have ex (u p : SA) : av ((u-p)*(u-p)) = av (u*u)-2*av (u*p)+av (p*p) := by simp [mul_sub, sub_mul, mul_comm p u]; /-> ⊢ av (u * u) - av (u * p) - (av (u * p) - av (p * p)) = av (u * u) - 2 * av (u * p) + av (p * p) -/ ring
  have O (n m : ℕ) (h : n ≤ m) (b) (hb : b ∈ Eg m) : ∀ p ∈ Fl n, av (p*b)=0 := by
    induction n with
    --> h : 0 ≤ m  ⊢ ∀ p ∈ Fl 0, av (p * b) = 0
    | zero => simp [Fl]
    | succ n ih =>
      --> ih : n ≤ m → ∀ p ∈ Fl n, av (p * b) = 0;  h : n + 1 ≤ m  ⊢ ∀ p ∈ Fl (n + 1), av (p * b) = 0
      intro p hp
      --> p : ↥SA;  hp : p ∈ Fl (n + 1)
      obtain ⟨a,ha,c,hc,rfl⟩ := Submodule.mem_sup.1 hp
      --> a : ↥SA;  ha : a ∈ Fl n;  c : ↥SA;  hc : c ∈ Ee n;  hp : a + c ∈ Fl (n + 1)  ⊢ av ((a + c) * b) = 0
      simp [add_mul, ih (by omega) a ha, Eg_o (Ee_le _ hc) hb h]
  induction n with
  --> ⊢ ∀ p ∈ Fl 0, ∀ (u : ↥SA), (∀ q ∈ Lo, av (u * q) = 0) → 6 * (av (u * u) - av ((u - p) * (u - p))) ≤ BB u u
  | zero => simpa [Fl, BB] using fun u _ _ => sum_nonneg fun k _ => av_sq _
  | succ n ih =>
    --> ih : ∀ p ∈ Fl n, ∀ (u : ↥SA), (∀ q ∈ Lo, av (u * q) = 0) → 6 * (av (u * u) - av ((u - p) * (u - p))) ≤ BB u u
    --> ⊢ ∀ p ∈ Fl (n + 1), ∀ (u : ↥SA), (∀ q ∈ Lo, av (u * q) = 0) → 6 * (av (u * u) - av ((u - p) * (u - p))) ≤ BB u u
    intro p hp u hu
    --> p : ↥SA;  hp : p ∈ Fl (n + 1);  u : ↥SA;  hu : ∀ q ∈ Lo, av (u * q) = 0
    obtain ⟨a,ha,b,hb,rfl⟩ := Submodule.mem_sup.1 hp
    --> a : ↥SA;  ha : a ∈ Fl n;  b : ↥SA;  hb : b ∈ Ee n;  hp : a + b ∈ Fl (n + 1)
    --> ⊢ 6 * (av (u * u) - av ((u - (a + b)) * (u - (a + b)))) ≤ BB u u
    have g := Ee_le _ hb
    --> g : b ∈ Eg n
    have o := O n n le_rfl b g a ha
    --> o : av (a * b) = 0
    have bp := av_sq b
    --> bp : 0 ≤ av (b * b)
    have E : av ((u-(a+b))*(u-(a+b))) = av (u*u)-2*av (u*a)+av (a*a)-2*av (u*b)+av (b*b) := by rw [← sub_sub, ex, ex]; /-> ⊢ … - 2 * av ((u - a) * b) + av (b * b) = av (u * u) - 2 * av (u * a) + av (a * a) - 2 * av (u * b) + av (b * b) -/ simp [sub_mul, o]
    rw [E]
    --> ⊢ 6 * (av (u * u) - (av (u * u) - 2 * av (u * a) + av (a * a) - 2 * av (u * b) + av (b * b))) ≤ BB u u
    by_cases s : n<2
    --> s : n < 2
    · rw [Ee, if_pos s] at hb
      --> hb : b ∈ Eg n ⊓ Lo
      linarith [ih a ha u hu, hu b hb.2, ex u a]
    --> s : ¬n < 2
    have : (2:ℝ) ≤ n := by exact_mod_cast not_lt.1 s
    obtain ⟨t,t1,ht⟩ : ∃ t:ℝ, t ≤ 1 ∧ t*(n*(n+1))=6 := ⟨6/(n*(n+1)), by rw [div_le_one] <;> nlinarith, by field_simp⟩
    have I := ih a ha (u-t•b) fun q hq => by
      --> q : ↥SA;  hq : q ∈ Lo  ⊢ av ((u - t • b) * q) = 0
      have : av (q*b)=0 := by
        clear E; induction hq using Submodule.span_induction with
        --> x : ↥SA;  h : x ∈ insert 1 (Set.range xx)  ⊢ av (x * b) = 0
        | mem x h => rcases h with rfl|⟨k,rfl⟩; /-> ⊢ av (1 * b) = 0 -/ exacts [Eg_o Eg1 g (by omega), Eg_o (Egx k) g (by omega)]
        --> ⊢ av (0 * b) = 0
        | zero => simp
        --> ha : a✝ ∈ Fl n;  hb : b✝ ∈ Ee n;  hp : a✝ + b✝ ∈ Fl (n + 1);  g : b✝ ∈ Eg n;  o : av (a✝ * b✝) = 0
        --> bp : 0 ≤ av (b✝ * b✝);  x y : ↥SA;  hx✝ : x ∈ Submodule.span ℝ (insert 1 (Set.range xx))
        --> hy✝ : y ∈ Submodule.span ℝ (insert 1 (Set.range xx));  a : av (x * b✝) = 0;  b : av (y * b✝) = 0
        --> ⊢ av ((x + y) * b✝) = 0
        | add x y _ _ a b => simp [add_mul, a, b]
        --> ha : a✝ ∈ Fl n;  hp : a✝ + b ∈ Fl (n + 1);  o : av (a✝ * b) = 0;  c : ℝ;  x : ↥SA
        --> hx✝ : x ∈ Submodule.span ℝ (insert 1 (Set.range xx));  a : av (x * b) = 0  ⊢ av (c • x * b) = 0
        | smul c x _ a => simp [a]
      simp [sub_mul, hu q hq, mul_comm b, this]
    --> I : 6 * (av ((u - t • b) * (u - t • b)) - av ((u - t • b - a) * (u - t • b - a))) ≤ BB (u - t • b) (u - t • b)
    have B : BB (u-t•b) (u-t•b) = BB u u-2*t*BB u b+t^2*BB b b := by
      simp only [BB, map_sub (LL _), ex, Fin.sum_univ_three]; simp; ring
    rw [ex _ a, B, Eg_e g, Eg_e g, show av ((u-t•b)*a) = av (u*a) by simp [sub_mul, mul_comm b, o]] at I
    --> I : 6 * (av ((u - t • b) * (u - t • b)) - (av ((u - t • b) * (u - t • b)) - 2 * av (u * a) + av (a * a))) ≤ BB u u - 2 * t * (↑n * (↑n + 1) * av (u * b)) + t ^ 2 * (↑n * (↑n + 1) * av (b * b))
    linear_combination I+6*mul_le_mul_of_nonneg_right t1 bp+(t*av (b*b)-2*av (u*b))*ht
lemma av1 : 0<av 1 := by
  have : NeZero sm := ⟨Measure.toSphere_ne_zero _⟩
  simpa [av] using measureReal_univ_pos (μ:=sm)
lemma poin (u) (h : ∀ q ∈ Lo, av (u*q)=0) : 6*av (u*u) ≤ BB u u := by
  let R : SA →ₐ[ℝ] C(S2,ℝ) := ⟨⟨⟨⟨fun u => ⟨fun w => u.1 w, by fun_prop⟩,rfl⟩,fun _ _ => rfl⟩,rfl,fun _ _ => rfl⟩,fun _ => rfl⟩
  have F (p : MvPolynomial (Fin 3) ℝ) : ∃ n, MvPolynomial.aeval xx p ∈ Fl n := by
    induction p using MvPolynomial.induction_on' with
    | monomial m c =>
      --> m : Fin 3 →₀ ℕ;  c : ℝ  ⊢ ∃ n, (MvPolynomial.aeval xx) ((MvPolynomial.monomial m) c) ∈ Fl n
      refine ⟨m 0+m 1+m 2+1, ?_⟩
      --> ⊢ (MvPolynomial.aeval xx) ((MvPolynomial.monomial m) c) ∈ Fl (m 0 + m 1 + m 2 + 1)
      rw [MvPolynomial.aeval_monomial, ← Algebra.smul_def, Finsupp.prod_pow, Fin.prod_univ_three]
      --> ⊢ c • (xx 0 ^ m 0 * xx 1 ^ m 1 * xx 2 ^ m 2) ∈ Fl (m 0 + m 1 + m 2 + 1)
      exact Submodule.smul_mem _ _ (mo_F _ _ _ _ (by omega))
    --> q : MvPolynomial (Fin 3) ℝ;  a : ∃ n, (MvPolynomial.aeval xx) p ∈ Fl n
    --> b : ∃ n, (MvPolynomial.aeval xx) q ∈ Fl n  ⊢ ∃ n, (MvPolynomial.aeval xx) (p + q) ∈ Fl n
    | add p q a b => obtain ⟨n,a⟩ := a; obtain ⟨m,b⟩ := b; /-> n : ℕ;  a : (MvPolynomial.aeval xx) p ∈ Fl n;  m : ℕ;  b : (MvPolynomial.aeval xx) q ∈ Fl m -/ exact ⟨n+m, by rw [map_add]; /-> ⊢ (MvPolynomial.aeval xx) p + (MvPolynomial.aeval xx) q ∈ Fl (n + m) -/ exact add_mem (Fl_m (by omega) a) (Fl_m (by omega) b)⟩
  refine le_of_forall_pos_le_add fun e he => ?_
  --> e : ℝ;  he : 0 < e  ⊢ 6 * av (u * u) ≤ BB u u + e
  have a1 := av1
  --> a1 : 0 < av 1
  obtain ⟨⟨_,p,rfl⟩,hp⟩ := ContinuousMap.exists_mem_subalgebra_near_continuous_of_separatesPoints (R.comp (MvPolynomial.aeval xx)).range (fun x y n => by
    --> x y : ↑S2;  n : x ≠ y  ⊢ ∃ f ∈ (fun f => ⇑f) '' ↑(R.comp (MvPolynomial.aeval xx)).range, f x ≠ f y
    obtain ⟨k,hk⟩ : ∃ k, x.1 k ≠ y.1 k := by contrapose! n; ext k; /-> n : ∀ (k : Fin 3), (↑x).ofLp k = (↑y).ofLp k;  k : Fin 3  ⊢ (↑x).ofLp k = (↑y).ofLp k -/ exact n k
    exact ⟨_,⟨R (xx k),⟨.X k, by simp⟩,rfl⟩,hk⟩) (fun w => u.1 w) (by fun_prop) (√(e/6/av 1)) (by positivity)
  --> p : MvPolynomial (Fin 3) ℝ
  --> hp : ∀ (x : ↑S2), ‖↑⟨(R.comp (MvPolynomial.aeval xx)).toRingHom p, ⋯⟩ x - ↑u ↑x‖ < √(e / 6 / av 1)
  obtain ⟨n,k⟩ := F p
  --> n : ℕ;  k : (MvPolynomial.aeval xx) p ∈ Fl n
  have := Fl_b n _ k u h
  --> this : 6 * (av (u * u) - av ((u - (MvPolynomial.aeval xx) p) * (u - (MvPolynomial.aeval xx) p))) ≤ BB u u
  have b : av ((u-MvPolynomial.aeval xx p)*(u-MvPolynomial.aeval xx p)) ≤ av ((e/6/av 1)•1) := integral_mono (sint ((SA.c _).comp continuous_subtype_val)) (sint ((SA.c _).comp continuous_subtype_val)) fun w => by
    --> w : ↑S2
    --> ⊢ ↑((u - (MvPolynomial.aeval xx) p) * (u - (MvPolynomial.aeval xx) p)) ↑w ≤ ↑((e / 6 / av 1) • 1) ↑w
    have : |(MvPolynomial.aeval xx p).1 w-u.1 w| < _ := hp w
    --> this : |↑((MvPolynomial.aeval xx) p) ↑w - ↑u ↑w| < √(e / 6 / av 1)
    rw [lt_sqrt (abs_nonneg _), sq_abs] at this
    --> this : (↑((MvPolynomial.aeval xx) p) ↑w - ↑u ↑w) ^ 2 < e / 6 / av 1
    simp; /-> ⊢ (↑u ↑w - ↑((MvPolynomial.aeval xx) p) ↑w) * (↑u ↑w - ↑((MvPolynomial.aeval xx) p) ↑w) ≤ e / 6 / av 1 -/ nlinarith
  rw [map_smul, smul_eq_mul, div_mul_cancel₀ _ a1.ne'] at b; /-> b : av ((u - (MvPolynomial.aeval xx) p) * (u - (MvPolynomial.aeval xx) p)) ≤ e / 6 -/ linarith
lemma avxx (i j) : av (xx i*xx j) = if i=j then av 1/3 else 0 := by
  have a := av_L 0 (xx 0*xx 1)
  --> a : av ((LL 0) (xx 0 * xx 1)) = 0
  have b := av_L 1 (xx 1*xx 2)
  --> b : av ((LL 1) (xx 1 * xx 2)) = 0
  have c := av_L 0 (xx 0*xx 0)
  --> c : av ((LL 0) (xx 0 * xx 0)) = 0
  have d := av_L 1 (xx 1*xx 1)
  --> d : av ((LL 1) (xx 1 * xx 1)) = 0
  have e := av_L 2 (xx 2*xx 2)
  --> e : av ((LL 2) (xx 2 * xx 2)) = 0
  have f := av_r 1
  --> f : av (r2 * 1) = av 1
  simp [LL_e, dr_x, r2, sq, mul_add] at a b c d e f
  --> a : av (xx 0 * xx 0) + -av (xx 1 * xx 1) = 0;  b : av (xx 1 * xx 1) + -av (xx 2 * xx 2) = 0
  --> c : av (xx 0 * xx 1) = 0;  d : av (xx 1 * xx 2) = 0;  e : av (xx 2 * xx 0) = 0
  --> f : av (xx 0 * xx 0) + av (xx 1 * xx 1) + av (xx 2 * xx 2) = av 1
  have g (i j) := congrArg av (mul_comm (xx i) (xx j))
  --> g : ∀ (i j : Fin 3), av (xx i * xx j) = av (xx j * xx i)
  fin_cases i <;> fin_cases j <;> simp <;> linarith [g 0 1, g 1 2, g 0 2]
def YY : Option (Fin 3) → SA
  | none => √(1/av 1)•1
  | some k => √(3/av 1)•xx k
def ll : Option (Fin 3) → ℕ
  | none => 0
  | some _ => 1
lemma YY_o (a b) : av (YY a*YY b) = if a=b then 1 else 0 := by
  have p := av1
  --> p : 0 < av 1
  have z (k) : av (xx k)=0 := by simpa using Eg_o Eg1 (Egx k) one_pos
  cases a <;> cases b <;> simp only [YY, smul_mul_smul, map_smul, mul_self_sqrt (by positivity : 0 ≤ 1/av 1), mul_self_sqrt (by positivity : 0 ≤ 3/av 1)] <;> simp [z, avxx, p.ne']
lemma YY_e (a u) : BB u (YY a) = 2*ll a*av (u*YY a) := by
  rw [Eg_e (l:=ll a) (by cases a; /-> ⊢ YY none ∈ Eg (ll none) -/ exacts [Submodule.smul_mem _ _ Eg1, Submodule.smul_mem _ _ (Egx _)])]
  --> ⊢ ↑(ll a) * (↑(ll a) + 1) * av (u * YY a) = 2 * ↑(ll a) * av (u * YY a)
  cases a <;> norm_num [ll]
lemma sph (u : SA) : ∑ a, av (u*YY a)^2 ≤ av (u*u) ∧ 6*(av (u*u)-∑ a, av (u*YY a)^2)+2*∑ a, ll a*av (u*YY a)^2 ≤ BB u u := by
  obtain ⟨v,hv⟩ : ∃ v, v = u-∑ a, av (u*YY a)•YY a := ⟨_,rfl⟩
  have A (w) : av (v*w) = av (u*w)-∑ a, av (u*YY a)*av (YY a*w) := by simp [hv, sub_mul, sum_mul, -Fintype.sum_option]
  have B (w) : BB v w = BB u w-∑ a, av (u*YY a)*BB w (YY a) := by simp only [BB_s w, BB_e, A]
  have o (a) : av (v*YY a)=0 := by simp [A, YY_o, -Fintype.sum_option]
  have n : av (v*v) = av (u*u)-∑ a, av (u*YY a)^2 := by
    rw [A, mul_comm u, A]; /-> ⊢ av (u * u) - ∑ a, av (u * YY a) * av (YY a * u) - ∑ a, av (u * YY a) * av (YY a * v) = av (u * u) - ∑ a, av (u * YY a) ^ 2 -/ simp [mul_comm (YY _), o, sq]
  have p := poin v fun q hq => by
    --> q : ↥SA;  hq : q ∈ Lo  ⊢ av (v * q) = 0
    have p := av1
    --> p : 0 < av 1
    induction hq using Submodule.span_induction with
    | mem x h =>
      --> x : ↥SA;  h : x ∈ insert 1 (Set.range xx)  ⊢ av (v * x) = 0
      rcases h with rfl|⟨k,rfl⟩
      --> ⊢ av (v * 1) = 0
      · simpa [YY, (sqrt_pos.2 p).ne'] using o none
      --> k : Fin 3  ⊢ av (v * xx k) = 0
      · simpa [YY, (sqrt_pos.2 p).ne'] using o (some k)
    --> ⊢ av (v * 0) = 0
    | zero => simp
    --> x y : ↥SA;  hx✝ : x ∈ Submodule.span ℝ (insert 1 (Set.range xx))
    --> hy✝ : y ∈ Submodule.span ℝ (insert 1 (Set.range xx));  a : av (v * x) = 0;  b : av (v * y) = 0
    --> ⊢ av (v * (x + y)) = 0
    | add x y _ _ a b => simp [mul_add, a, b]
    --> c : ℝ;  x : ↥SA;  hx✝ : x ∈ Submodule.span ℝ (insert 1 (Set.range xx));  a : av (v * x) = 0
    --> ⊢ av (v * c • x) = 0
    | smul c x _ a => simp [a]
  --> p : 6 * av (v * v) ≤ BB v v
  refine ⟨by linarith [av_sq v], ?_⟩
  --> ⊢ 6 * (av (u * u) - ∑ a, av (u * YY a) ^ 2) + 2 * ∑ a, ↑(ll a) * av (u * YY a) ^ 2 ≤ BB u u
  rw [n, B, BB_s, B] at p
  --> p : 6 * (av (u * u) - ∑ a, av (u * YY a) ^ 2) ≤ BB u u - ∑ a, av (u * YY a) * BB u (YY a) - ∑ a, av (u * YY a) * BB v (YY a)
  simp only [YY_e, o, Fintype.sum_option, Fin.sum_univ_three] at p ⊢
  --> ⊢ 6 * (av (u * u) - (av (u * YY none) ^ 2 + (av (u * YY (some 0)) ^ 2 + av (u * YY (some 1)) ^ 2 + av (u * YY (some 2)) ^ 2))) + 2 * (↑(ll none) * av (u * YY none) ^ 2 + (↑(ll (some 0)) * av (u * YY (some 0)) ^ 2 + ↑(ll (some 1)) * av (u * YY (some 1)) ^ 2 + ↑(ll (some 2)) * av (u * YY (some 2)) ^ 2)) ≤ BB u u
  linarith
lemma polar0 {G : Space → ℝ} (h : Integrable G) : IntegrableOn (fun r : ℝ => r^2*∫ w, G (r•w.1) ∂sm) (Set.Ioi 0) ∧ ∫ x, G x = ∫ r in Set.Ioi (0:ℝ), r^2*∫ w, G (r•w.1) ∂sm := …  -- left out, as it's proved elsewhere
lemma nrw {r : ℝ} (h : 0<r) (w : S2) : ‖r•w.1‖ = r := by simp [norm_smul, h.le]
lemma polar {g : ℕ → ℝ} (m : StrictMono g) (z : g 0=0) (n) {G : Space → ℝ} (h : Integrable G) (s : ∀ x, g n<‖x‖ → G x=0) (H : ℕ → ℝ → ℝ) (c : ∀ j, Continuous (H j))
    (b : ∀ j<n, ∀ r ∈ Set.Ioo (g j) (g (j+1)), 0<r → H j r ≤ r^2*∫ w, G (r•w.1) ∂sm) : ∑ j ∈ range n, ∫ r in g j..g (j+1), H j r ≤ ∫ x, G x := by
  obtain ⟨i,e⟩ := polar0 h
  --> i : IntegrableOn (fun r => r ^ 2 * ∫ (w : ↑S2), G (r • ↑w) ∂sm) (Set.Ioi 0) volume
  --> e : ∫ (x : Space), G x = ∫ (r : ℝ) in Set.Ioi 0, r ^ 2 * ∫ (w : ↑S2), G (r • ↑w) ∂sm
  have p (j) : 0 ≤ g j := z ▸ m.monotone j.zero_le
  have I (j : ℕ) := (intervalIntegrable_iff_integrableOn_Ioc_of_le (m j.lt_add_one).le).2 (i.mono_set fun r h => (p j).trans_lt h.1)
  --> I : ∀ (j : ℕ), IntervalIntegrable (fun r => r ^ 2 * ∫ (w : ↑S2), G (r • ↑w) ∂sm) volume (g j) (g (j + 1))
  have k := intervalIntegral.sum_integral_adjacent_intervals (n:=n) fun j _ => I j
  --> k : ∑ k ∈ range n, ∫ (x : ℝ) in g k..g (k + 1), x ^ 2 * ∫ (w : ↑S2), G (x • ↑w) ∂sm = ∫ (x : ℝ) in g 0..g n, x ^ 2 * ∫ (w : ↑S2), G (x • ↑w) ∂sm
  rw [z, intervalIntegral.integral_of_le (p n)] at k
  --> k : … = ∫ (x : ℝ) in Set.Ioc 0 (g n), x ^ 2 * ∫ (w : ↑S2), G (x • ↑w) ∂sm ∂volume
  rw [e, setIntegral_eq_of_subset_of_forall_diff_eq_zero measurableSet_Ioi (Set.Ioc_subset_Ioi_self (b:=0) (a:=g n)), ← k]
  --> ⊢ … ≤ ∑ k ∈ range n, ∫ (x : ℝ) in g k..g (k + 1), x ^ 2 * ∫ (w : ↑S2), G (x • ↑w) ∂sm
  · exact sum_le_sum fun j hj => intervalIntegral.integral_mono_on_of_le_Ioo (m j.lt_add_one).le (cii (c j)) (I j) fun r h => b j (mem_range.1 hj) r h ((p j).trans_lt h.1)
  --> ⊢ ∀ x ∈ Set.Ioi 0 \ Set.Ioc 0 (g n), x ^ 2 * ∫ (w : ↑S2), G (x • ↑w) ∂sm = 0
  · intro r h
    --> r : ℝ;  h : r ∈ Set.Ioi 0 \ Set.Ioc 0 (g n)  ⊢ r ^ 2 * ∫ (w : ↑S2), G (r • ↑w) ∂sm = 0
    simp [fun w : S2 => s (r•w.1) (by rw [nrw h.1]; /-> w : ↑S2  ⊢ g n < r -/ exact not_le.1 fun k => h.2 ⟨h.1,k⟩)]
lemma polarE {g : ℕ → ℝ} (m : StrictMono g) (z : g 0=0) (n) {G : Space → ℝ} (h : Integrable G) (s : ∀ x, g n<‖x‖ → G x=0) (H : ℕ → ℝ → ℝ) (c : ∀ j, Continuous (H j))
    (b : ∀ j<n, ∀ r ∈ Set.Ioo (g j) (g (j+1)), 0<r → H j r = r^2*∫ w, G (r•w.1) ∂sm) : ∑ j ∈ range n, ∫ r in g j..g (j+1), H j r = ∫ x, G x := by
  refine le_antisymm (polar m z n h s H c fun j a r p q => (b j a r p q).le) ?_
  --> ⊢ ∫ (x : Space), G x ≤ ∑ j ∈ range n, ∫ (r : ℝ) in g j..g (j + 1), H j r
  simpa [integral_neg] using polar m z n h.neg (by simpa) (fun j r => -H j r) (fun j => (c j).neg) fun j a r p q => by simp [integral_neg, b j a r p q]
def ray (u : SA) (r : ℝ) : SA := ⟨fun x => u.1 (r•x), show Sm _ from ContDiff.comp (g:=u.1) (show Sm _ from u.2) (contDiff_const_smul r)⟩
def ray' (u : SA) (r : ℝ) : SA := ⟨fun x => fderiv ℝ u.1 (r•x) x, ((Sm.fd u.2).comp (contDiff_const_smul r)).clm_apply contDiff_id⟩
lemma ray_d (u Y : SA) (r) : HasDerivAt (fun r => av (ray u r*Y)) (av (ray' u r*Y)) r := by
  have := (Sm.fd u.2).continuous
  --> this : Continuous (fderiv ℝ ↑u)
  exact sder (f:=fun r w => u.1 (r•w.1)*Y.1 w) (g:=fun r w => fderiv ℝ u.1 (r•w.1) w*Y.1 w) (fun _ => by fun_prop) (by fun_prop) (fun r w => ((Sm.d u.2 _).comp_hasDerivAt r (by simpa using (hasDerivAt_id' r).smul_const w.1)).mul_const _) r
lemma ray_c (u Y : SA) : Continuous fun r => av (ray u r*Y) := continuous_iff_continuousAt.2 fun r => (ray_d u Y r).continuousAt
lemma ray'_c (u Y : SA) : Continuous fun r => av (ray' u r*Y) := by
  have := (Sm.fd u.2).continuous
  --> this : Continuous (fderiv ℝ ↑u)
  exact scont (f:=fun r w => fderiv ℝ u.1 (r•w.1) w*Y.1 w) (by fun_prop)
lemma ray_k (u : SA) (r V : ℝ) : r^2*∫ w, (k1 u.1 (r•w.1)+V*u.1 (r•w.1)^2) ∂sm = r^2/2*av (ray' u r*ray' u r)+1/2*BB (ray u r) (ray u r)+r^2*V*av (ray u r*ray u r) := by
  trans av ((r^2/2)•(ray' u r*ray' u r)+(1/2:ℝ)•∑ k, LL k (ray u r)*LL k (ray u r)+(r^2*V)•(ray u r*ray u r))
  swap; /-> ⊢ av ((r ^ 2 / 2) • (ray' u r * ray' u r) + (1 / 2) • ∑ k, (LL k) (ray u r) * (LL k) (ray u r) + (r ^ 2 * V) • (ray u r * ray u r)) = … -/ simp [BB]
  --> ⊢ … = av ((r ^ 2 / 2) • (ray' u r * ray' u r) + (1 / 2) • ∑ k, (LL k) (ray u r) * (LL k) (ray u r) + (r ^ 2 * V) • (ray u r * ray u r))
  rw [← integral_const_mul]; refine integral_congr_ae (.of_forall fun w => ?_)
  --> w : ↑S2  ⊢ (fun a => r ^ 2 * (k1 (↑u) (r • ↑a) + V * ↑u (r • ↑a) ^ 2)) w = (fun w => ↑… ↑w) w
  have a (k x) : pd k (ray u r).1 x = r*pd k u.1 (r•x) := by simp [pd, ray, fderiv_comp_smul]
  have b : (ray' u r).1 w = ∑ k, w.1 k*pd k u.1 (r•w.1) := by
    trans fderiv ℝ u.1 (r•w.1) (∑ k, w.1 k•EuclideanSpace.single k 1)
    --> ⊢ ↑(ray' u r) ↑w = (fderiv ℝ (↑u) (r • ↑w)) (∑ k, (↑w).ofLp k • EuclideanSpace.single k 1)
    · refine congrArg (fderiv ℝ u.1 (r•w.1)) ?_; ext k; /-> k : Fin 3  ⊢ (↑w).ofLp k = (∑ k, (↑w).ofLp k • EuclideanSpace.single k 1).ofLp k -/ simp [Pi.single_apply]
    --> ⊢ (fderiv ℝ (↑u) (r • ↑w)) (∑ k, (↑w).ofLp k • EuclideanSpace.single k 1) = …
    · simp [pd]
  have n := nsq w
  --> n : ‖↑w‖ ^ 2 = ∑ k, (↑w).ofLp k ^ 2
  simp [Fin.sum_univ_three, LL_a, a, b, k1] at n ⊢
  --> n : 1 = (↑w).ofLp 0 ^ 2 + (↑w).ofLp 1 ^ 2 + (↑w).ofLp 2 ^ 2  ⊢ (long)
  simp only [ray]
  linear_combination r^2/2*(pd 0 u.1 (r•w.1)^2+pd 1 u.1 (r•w.1)^2+pd 2 u.1 (r•w.1)^2)*n
lemma exf {g : ℕ → ℝ} (m : StrictMono g) (z : g 0=0) (n) (f : ℕ → ℝ) (f0 : f 0=0) (a) : ∃ F : Space → ℝ, Integrable F ∧ MemLp F 2 ∧
    ∫ x, F x^2 ≤ (∑ j ∈ range n, if j=0 then 0 else (g (j+1)-g j)*(f j/g j)^2) ∧ ∀ u : SA, ∫ x, F x*u.1 x = ∑ j ∈ range n, f j*∫ r in g j..g (j+1), av (ray u r*YY a) := by
  have p : 0<g 1 := z ▸ m one_pos
  let c (x : Space) := (max ‖x‖ (g 1))⁻¹
  have cc : Continuous c := .inv₀ (by fun_prop) fun x => by positivity
  let S (j) := {x : Space | ‖x‖ ∈ Set.Ioc (g j) (g (j+1))}
  let F (x) := ∑ j ∈ range n, (S j).indicator (fun x => f j*c x^2*(YY a).1 (c x•x)) x
  have L (q) (u : Space → ℝ) (cu : Continuous u) : MemLp (fun x => F x*u x) q := by
    simp only [F, sum_mul, ← Set.indicator_mul_left]
    --> ⊢ MemLp (fun x => ∑ x_1 ∈ range n, (S x_1).indicator (fun j => f x_1 * c j ^ 2 * ↑(YY a) (c j • j) * u j) x) q volume
    refine memLp_finsetSum _ fun j _ => ?_
    --> j : ℕ;  x✝ : j ∈ range n
    --> ⊢ MemLp ((S j).indicator fun j_1 => f j * c j_1 ^ 2 * ↑(YY a) (c j_1 • j_1) * u j_1) q volume
    have ms : MeasurableSet (S j) := measurable_norm measurableSet_Ioc
    have sb : S j ⊆ Metric.closedBall 0 (g (j+1)) := fun x h => by simpa using h.2
    have ct : Continuous fun x => f j*c x^2*(YY a).1 (c x•x)*u x := by fun_prop
    obtain ⟨C,h⟩ := (isCompact_closedBall (0:Space) (g (j+1))).exists_bound_of_continuousOn ct.continuousOn
    --> C : ℝ;  h : ∀ x ∈ Metric.closedBall 0 (g (j + 1)), ‖f j * c x ^ 2 * ↑(YY a) (c x • x) * u x‖ ≤ C
    have : Fact (volume (S j)<⊤) := ⟨(measure_mono sb).trans_lt measure_closedBall_lt_top⟩
    exact (memLp_indicator_iff_restrict ms).2 (.of_bound ct.aestronglyMeasurable C (ae_restrict_of_forall_mem ms fun x k => h x (sb k)))
  have M (q) : MemLp F q := by simpa using L q (fun _ => 1) continuous_const
  have s (x) (h : g n<‖x‖) : F x=0 := sum_eq_zero fun j k => Set.indicator_of_notMem (fun q => by linarith [q.2, m.monotone (show j+1 ≤ n from mem_range.1 k)]) _
  have e (j) (hj : j<n) (r) (h : r ∈ Set.Ioo (g j) (g (j+1))) (q : 0<r) (w : S2) : F (r•w.1) = f j/r^2*(YY a).1 w := by
    simp only [F, Set.indicator_apply, S, Set.mem_setOf_eq, c, nrw q]
    --> ⊢ (∑ x ∈ range n, if r ∈ Set.Ioc (g x) (g (x + 1)) then f x * (max r (g 1))⁻¹ ^ 2 * ↑(YY a) ((max r (g 1))⁻¹ • r • ↑w) else 0) = f j / r ^ 2 * ↑(YY a) ↑w
    rw [sum_eq_single_of_mem j (mem_range.2 hj), if_pos ⟨h.1,h.2.le⟩]
    --> ⊢ f j * (max r (g 1))⁻¹ ^ 2 * ↑(YY a) ((max r (g 1))⁻¹ • r • ↑w) = f j / r ^ 2 * ↑(YY a) ↑w
    · rcases j.eq_zero_or_pos with rfl|k
      --> hj : 0 < n;  h : r ∈ Set.Ioo (g 0) (g (0 + 1))
      --> ⊢ f 0 * (max r (g 1))⁻¹ ^ 2 * ↑(YY a) ((max r (g 1))⁻¹ • r • ↑w) = f 0 / r ^ 2 * ↑(YY a) ↑w
      · simp [f0]
      --> k : j > 0
      · rw [max_eq_left ((m.monotone k).trans h.1.le), inv_smul_smul₀ q.ne']; /-> ⊢ f j * r⁻¹ ^ 2 * ↑(YY a) ↑w = f j / r ^ 2 * ↑(YY a) ↑w -/ ring
    --> ⊢ ∀ b ∈ range n, b ≠ j → (if r ∈ Set.Ioc (g b) (g (b + 1)) then f b * (max r (g 1))⁻¹ ^ 2 * ↑(YY a) ((max r (g 1))⁻¹ • r • ↑w) else 0) = 0
    · refine fun k _ ne => if_neg fun t => ?_
      --> k : ℕ;  x✝ : k ∈ range n;  ne : k ≠ j;  t : r ∈ Set.Ioc (g k) (g (k + 1))  ⊢ False
      have := m.lt_iff_lt.1 (t.1.trans h.2); have := m.lt_iff_lt.1 (h.1.trans_le t.2); /-> this✝ : k < j + 1;  this : j < k + 1 -/ omega
  refine ⟨F, memLp_one_iff_integrable.1 (M 1), M 2, ?_, fun u => ?_⟩
  --> ⊢ ∫ (x : Space), F x ^ 2 ≤ ∑ j ∈ range n, if j = 0 then 0 else (g (j + 1) - g j) * (f j / g j) ^ 2
  · have := polar m z n (G:=fun x => -F x^2) (M 2).integrable_sq.neg (fun x h => by simp [s x h]) (fun j _ => -(f j/g j)^2) (fun _ => continuous_const) fun j hj r h q => by
      --> j : ℕ;  hj : j < n;  r : ℝ;  h : r ∈ Set.Ioo (g j) (g (j + 1));  q : 0 < r
      --> ⊢ -(f j / g j) ^ 2 ≤ r ^ 2 * ∫ (w : ↑S2), -F (r • ↑w) ^ 2 ∂sm
      have o : ∫ w, (YY a).1 w^2 ∂sm = 1 := by simpa [av, sq] using YY_o a a
      simp only [e j hj r h q, integral_neg, mul_pow, integral_const_mul, o]
      --> ⊢ -(f j / g j) ^ 2 ≤ r ^ 2 * -((f j / r ^ 2) ^ 2 * 1)
      rcases j.eq_zero_or_pos with rfl|k
      --> hj : 0 < n;  h : r ∈ Set.Ioo (g 0) (g (0 + 1))  ⊢ -(f 0 / g 0) ^ 2 ≤ r ^ 2 * -((f 0 / r ^ 2) ^ 2 * 1)
      · simp [f0]
      --> k : j > 0
      have : 0<g j := z ▸ m k
      rw [show r^2* -((f j/r^2)^2*1) = -(f j^2/r^2) by field_simp, div_pow]; gcongr; /-> ⊢ g j ≤ r -/ exact h.1.le
    --> this : ∑ j ∈ range n, ∫ (r : ℝ) in g j..g (j + 1), -(f j / g j) ^ 2 ≤ ∫ (x : Space), -F x ^ 2
    simp only [integral_neg, intervalIntegral.integral_const, smul_neg, sum_neg_distrib, neg_le_neg_iff] at this
    --> this : ∫ (a : Space), F a ^ 2 ≤ ∑ x ∈ range n, (g (x + 1) - g x) • (f x / g x) ^ 2
    exact this.trans (sum_le_sum fun j _ => by split_ifs with h <;> simp [h, f0])
  --> u : ↥SA
  · simp only [← intervalIntegral.integral_const_mul]
    --> ⊢ ∫ (x : Space), F x * ↑u x = ∑ x ∈ range n, ∫ (x_1 : ℝ) in g x..g (x + 1), f x * av (ray u x_1 * YY a)
    refine (polarE m z n (memLp_one_iff_integrable.1 (L 1 _ (SA.c u))) (fun x h => by simp [s x h]) (fun j r => f j*av (ray u r*YY a)) (fun _ => continuous_const.mul (ray_c _ _)) fun j hj r h q => ?_).symm
    --> j : ℕ;  hj : j < n;  r : ℝ;  h : r ∈ Set.Ioo (g j) (g (j + 1));  q : 0 < r
    --> ⊢ f j * av (ray u r * YY a) = r ^ 2 * ∫ (w : ↑S2), F (r • ↑w) * ↑u (r • ↑w) ∂sm
    simp only [e j hj r h q]
    --> ⊢ f j * av (ray u r * YY a) = r ^ 2 * ∫ (w : ↑S2), f j / r ^ 2 * ↑(YY a) ↑w * ↑u (r • ↑w) ∂sm
    change _*∫ w, u.1 (r•w.1)*(YY a).1 w ∂sm = _
    --> ⊢ f j * ∫ (w : ↑S2), ↑u (r • ↑w) * ↑(YY a) ↑w ∂sm = …
    simp only [← integral_const_mul]; congr! 2; /-> x✝ : ↑S2  ⊢ f j * (↑u (r • ↑x✝) * ↑(YY a) ↑x✝) = r ^ 2 * (f j / r ^ 2 * ↑(YY a) ↑x✝ * ↑u (r • ↑x✝)) -/ field_simp
def Rad (g : ℕ → ℝ) (n : ℕ) (W : ℕ → ℝ) (l : ℕ) (f : ℕ → ℕ → ℝ) := ∀ w v : ℝ → ℝ, (∀ r, HasDerivAt w (v r) r) → Continuous v →
  0 ≤ (∑ j ∈ range n, ∫ r in g j..g (j+1), r^2*v r^2/2+(W j+l)*w r^2)+∑ m ∈ range 2, (∑ j ∈ range n, f j m*∫ r in g j..g (j+1), w r)^2
lemma ball0 {g : ℕ → ℝ} (m : StrictMono g) (z : g 0=0) (n) (W : ℕ → ℝ) (V : ℝ → ℝ) (li : LocallyIntegrable fun x : Space => V ‖x‖) (w3 : ∀ j<n, -3 ≤ W j)
    (hv : ∀ j<n, ∀ r ∈ Set.Ioo (g j) (g (j+1)), 0<r → W j ≤ r^2*V r) (f : ℕ → ℕ → ℕ → ℝ) (R : ∀ a, Rad g n W (ll a) (f (ll a))) (u : SA) :
    0 ≤ (∫ x, if ‖x‖ ≤ g n then k1 u.1 x+V ‖x‖*u.1 x^2 else 0)+∑ a, ∑ m ∈ range 2, (∑ j ∈ range n, f (ll a) j m*∫ r in g j..g (j+1), av (ray u r*YY a))^2 := by
  have c (j a) : Continuous fun r => r^2*av (ray' u r*YY a)^2/2+(W j+ll a)*av (ray u r*YY a)^2 :=
    (((continuous_pow 2).mul ((ray'_c _ _).pow 2)).div_const 2).add (continuous_const.mul ((ray_c _ _).pow 2))
  refine (sum_nonneg (s:=univ) fun a _ => R a _ _ (ray_d u (YY a)) (ray'_c _ _)).trans ?_
  --> ⊢ ∑ i, ((∑ j ∈ range n, ∫ (r : ℝ) in g j..g (j + 1), r ^ 2 * av (ray' u r * YY i) ^ 2 / 2 + (W j + ↑(ll i)) * av (ray u r * YY i) ^ 2) + ∑ m ∈ range 2, (∑ j ∈ range n, f (ll i) j m * ∫ (r : ℝ) in g j..g (j + 1), av (ray u r * YY i)) ^ 2) ≤ …
  rw [sum_add_distrib, add_le_add_iff_right, sum_comm]
  --> ⊢ ∑ y ∈ range n, ∑ x, ∫ (r : ℝ) in g y..g (y + 1), r ^ 2 * av (ray' u r * YY x) ^ 2 / 2 + (W y + ↑(ll x)) * av (ray u r * YY x) ^ 2 ≤ ∫ (x : Space), …
  simp only [← fun j => intervalIntegral.integral_finsetSum (s:=univ) (a:=g j) (b:=g (j+1)) fun a _ => cii (c j a)]
  --> ⊢ ∑ x ∈ range n, ∫ (x_1 : ℝ) in g x..g (x + 1), ∑ i, (x_1 ^ 2 * av (ray' u x_1 * YY i) ^ 2 / 2 + (W x + ↑(ll i)) * av (ray u x_1 * YY i) ^ 2) ≤ …
  refine polar m z n (ibl ((k1_c u.2).locallyIntegrable.add (limul li ((SA.c u).pow 2))) _) (fun x h => if_neg h.not_ge) _ (fun j => continuous_finsetSum _ fun a _ => c j a) fun j hj r h q => ?_
  --> j : ℕ;  hj : j < n;  r : ℝ;  h : r ∈ Set.Ioo (g j) (g (j + 1));  q : 0 < r
  --> ⊢ ∑ i, (r ^ 2 * av (ray' u r * YY i) ^ 2 / 2 + (W j + ↑(ll i)) * av (ray u r * YY i) ^ 2) ≤ r ^ 2 * ∫ (w : ↑S2), if ‖r • ↑w‖ ≤ g n then (k1 ↑u + fun x => V ‖x‖ * (↑u ^ 2) x) (r • ↑w) else 0 ∂sm
  simp only [Pi.add_apply, nrw q, if_pos (h.2.le.trans (m.monotone hj))]
  --> ⊢ … ≤ r ^ 2 * ∫ (w : ↑S2), k1 (↑u) (r • ↑w) + V r * (↑u ^ 2) (r • ↑w) ∂sm
  erw [ray_k u r (V r)]
  --> ⊢ … ≤ r ^ 2 / 2 * av (ray' u r * ray' u r) + 1 / 2 * BB (ray u r) (ray u r) + r ^ 2 * V r * av (ray u r * ray u r)
  obtain ⟨A,B⟩ := sph (ray u r)
  --> A : ∑ a, av (ray u r * YY a) ^ 2 ≤ av (ray u r * ray u r)
  --> B : 6 * (av (ray u r * ray u r) - ∑ a, av (ray u r * YY a) ^ 2) + 2 * ∑ a, ↑(ll a) * av (ray u r * YY a) ^ 2 ≤ BB (ray u r) (ray u r)
  have C := mul_le_mul_of_nonneg_left (sph (ray' u r)).1 (sq_nonneg r)
  --> C : r ^ 2 * ∑ a, av (ray' u r * YY a) ^ 2 ≤ r ^ 2 * av (ray' u r * ray' u r)
  have D := mul_le_mul_of_nonneg_right (hv j hj r h q) (av_sq (ray u r))
  --> D : W j * av (ray u r * ray u r) ≤ r ^ 2 * V r * av (ray u r * ray u r)
  have E := mul_nonneg (sub_nonneg.2 (w3 j hj)) (sub_nonneg.2 A)
  --> E : 0 ≤ (W j - -3) * (av (ray u r * ray u r) - ∑ a, av (ray u r * YY a) ^ 2)
  simp only [Fintype.sum_option, Fin.sum_univ_three] at B C E ⊢
  --> B : 6 * (av (ray u r * ray u r) - (av (ray u r * YY none) ^ 2 + (av (ray u r * YY (some 0)) ^ 2 + av (ray u r * YY (some 1)) ^ 2 + av (ray u r * YY (some 2)) ^ 2))) + 2 * (↑(ll none) * av (ray u r * YY none) ^ 2 + (↑(ll (some 0)) * av (ray u r * YY (some 0)) ^ 2 + ↑(ll (some 1)) * av (ray u r * YY (some 1)) ^ 2 + ↑(ll (some 2)) * av (ray u r * YY (some 2)) ^ 2)) ≤ BB (ray u r) (ray u r)
  --> C : r ^ 2 * (av (ray' u r * YY none) ^ 2 + (av (ray' u r * YY (some 0)) ^ 2 + av (ray' u r * YY (some 1)) ^ 2 + av (ray' u r * YY (some 2)) ^ 2)) ≤ r ^ 2 * av (ray' u r * ray' u r)
  --> E : 0 ≤ (W j - -3) * (av (ray u r * ray u r) - (av (ray u r * YY none) ^ 2 + (av (ray u r * YY (some 0)) ^ 2 + av (ray u r * YY (some 1)) ^ 2 + av (ray u r * YY (some 2)) ^ 2)))
  --> ⊢ r ^ 2 * av (ray' u r * YY none) ^ 2 / 2 + (W j + ↑(ll none)) * av (ray u r * YY none) ^ 2 + (r ^ 2 * av (ray' u r * YY (some 0)) ^ 2 / 2 + (W j + ↑(ll (some 0))) * av (ray u r * YY (some 0)) ^ 2 + (r ^ 2 * av (ray' u r * YY (some 1)) ^ 2 / 2 + (W j + ↑(ll (some 1))) * av (ray u r * YY (some 1)) ^ 2) + (r ^ 2 * av (ray' u r * YY (some 2)) ^ 2 / 2 + (W j + ↑(ll (some 2))) * av (ray u r * YY (some 2)) ^ 2)) ≤ …
  linarith
lemma ftc {F f h : ℝ → ℝ} {a b : ℝ} (p : a ≤ b) (d : ∀ r, HasDerivAt F (f r) r) (c : Continuous h) (k : ∀ r ∈ Set.Ioo a b, f r ≤ h r) : F b-F a ≤ ∫ r in a..b, h r :=
  intervalIntegral.sub_le_integral_of_hasDeriv_right_of_le p (fun r _ => (d r).continuousAt.continuousWithinAt) (fun r _ => (d r).hasDerivWithinAt) c.integrableOn_Icc k
def qf (S : ℕ → ℝ) (a b c : ℝ) := S 0*(a*a)+S 1*(2*a*b)+S 2*(2*a*c)+S 3*(b*b)+S 4*(2*b*c)+S 5*(c*c)
lemma ricc {g : ℕ → ℝ} (m : StrictMono g) (z : g 0=0) (n) (np : 1 ≤ n) (W : ℕ → ℝ) (l : ℕ) (f S : ℕ → ℕ → ℝ) (f0 : f 0 0=0) (f1 : f 0 1=0) (w0 : -1/8 ≤ W 0) (w1 : W 0 ≤ 0) (s1 : S 1 0 ≤ 2*W 0*g 1)
    (sn : ∀ a b c, 0 ≤ qf (S n) a b c+b^2+c^2)
    (H : ∀ j<n, 1 ≤ j → ∀ e<2, ∀ p a b c, qf (fun k => (S (j+1) k-S j k)/(g (j+1)-g j)) a b c+(qf (S (j+e)) (a+p) (b+f j 0*a) (c+f j 1*a)-qf (S (j+e)) (a-p) (b-f j 0*a) (c-f j 1*a))/2 ≤ g j^2*p^2/2+(W j+l)*a^2) : Rad g n W l f := by
  intro w v d cv
  --> w v : ℝ → ℝ;  d : ∀ (r : ℝ), HasDerivAt w (v r) r;  cv : Continuous v
  --> ⊢ 0 ≤ (∑ j ∈ range n, ∫ (r : ℝ) in g j..g (j + 1), r ^ 2 * v r ^ 2 / 2 + (W j + ↑l) * w r ^ 2) + ∑ m ∈ range 2, (∑ j ∈ range n, f j m * ∫ (r : ℝ) in g j..g (j + 1), w r) ^ 2
  have cw : Continuous w := continuous_iff_continuousAt.2 fun r => (d r).continuousAt
  let M (n m) := ∑ j ∈ range n, f j m*∫ r in g j..g (j+1), w r
  suffices ∀ k, 1 ≤ k → k ≤ n → qf (S k) (w (g k)) (M k 0) (M k 1) ≤ ∑ j ∈ range k, ∫ r in g j..g (j+1), r^2*v r^2/2+(W j+l)*w r^2 by
    --> this : ∀ (k : ℕ), 1 ≤ k → k ≤ n → qf (S k) (w (g k)) (M k 0) (M k 1) ≤ ∑ j ∈ range k, ∫ (r : ℝ) in g j..g (j + 1), r ^ 2 * v r ^ 2 / 2 + (W j + ↑l) * w r ^ 2
    rw [sum_range_succ _ 1, sum_range_one]; /-> ⊢ 0 ≤ … + ((∑ j ∈ range n, f j 0 * ∫ (r : ℝ) in g j..g (j + 1), w r) ^ 2 + (∑ j ∈ range n, f j 1 * ∫ (r : ℝ) in g j..g (j + 1), w r) ^ 2) -/ linarith [this n np le_rfl, sn (w (g n)) (M n 0) (M n 1)]
  intro k hk
  --> k : ℕ;  hk : 1 ≤ k
  induction k, hk using Nat.le_induction with
  | base =>
    --> ⊢ 1 ≤ n → qf (S 1) (w (g 1)) (M 1 0) (M 1 1) ≤ ∑ j ∈ range 1, …
    intro _
    rw [sum_range_one]
    --> ⊢ qf (S 1) (w (g 1)) (M 1 0) (M 1 1) ≤ ∫ (r : ℝ) in g 0..g (0 + 1), r ^ 2 * v r ^ 2 / 2 + (W 0 + ↑l) * w r ^ 2
    refine le_trans ?_ (ftc (m one_pos).le (fun r => ((hasDerivAt_id' r).const_mul (2*W 0)).fun_mul ((d r).fun_mul (d r))) (by fun_prop) fun r _ => ?_)
    --> ⊢ qf (S 1) (w (g 1)) (M 1 0) (M 1 1) ≤ 2 * W 0 * g (0 + 1) * (w (g (0 + 1)) * w (g (0 + 1))) - 2 * W 0 * g 0 * (w (g 0) * w (g 0))
    · simp [M, f0, f1, qf, z]; /-> ⊢ S 1 0 * (w (g 1) * w (g 1)) ≤ 2 * W 0 * g 1 * (w (g 1) * w (g 1)) -/ nlinarith [mul_self_nonneg (w (g 1))]
    --> r : ℝ;  x✝ : r ∈ Set.Ioo (g 0) (g (0 + 1))
    --> ⊢ 2 * W 0 * 1 * (w r * w r) + 2 * W 0 * r * (v r * w r + w r * v r) ≤ r ^ 2 * v r ^ 2 / 2 + (W 0 + ↑l) * w r ^ 2
    · have := mul_nonneg (mul_nonneg (sub_nonneg.2 w0) (sub_nonneg.2 w1)) (sq_nonneg (w r))
      --> this : 0 ≤ (W 0 - -1 / 8) * (0 - W 0) * w r ^ 2
      linarith [sq_nonneg (r*v r-4*W 0*w r), show 0 ≤ l*w r^2 by positivity]
  | succ j j1 ih =>
    --> j : ℕ;  j1 : 1 ≤ j
    --> ih : j ≤ n → qf (S j) (w (g j)) (M j 0) (M j 1) ≤ ∑ j ∈ range j, ∫ (r : ℝ) in g j..g (j + 1), r ^ 2 * v r ^ 2 / 2 + (W j + ↑l) * w r ^ 2
    --> ⊢ j + 1 ≤ n → qf (S (j + 1)) (w (g (j + 1))) (M (j + 1) 0) (M (j + 1) 1) ≤ ∑ j ∈ range (j + 1), …
    intro hj
    --> hj : j + 1 ≤ n
    have ih := ih (by omega)
    --> ih : qf (S j) (w (g j)) (M j 0) (M j 1) ≤ ∑ j ∈ range j, ∫ (r : ℝ) in g j..g (j + 1), r ^ 2 * v r ^ 2 / 2 + (W j + ↑l) * w r ^ 2
    have h := sub_pos.2 (m j.lt_add_one)
    --> h : 0 < g (j + 1) - g j
    have gp : 0 ≤ g j := z ▸ m.monotone j.zero_le
    obtain ⟨T,hT⟩ : ∃ T, T = fun k => (S (j+1) k-S j k)/(g (j+1)-g j) := ⟨_,rfl⟩
    have E (k) : S (j+1) k = S j k+(g (j+1)-g j)*T k := by rw [hT]; field_simp; /-> ⊢ S (j + 1) k = S j k + (S (j + 1) k - S j k) -/ ring
    let N (m r) := M j m+f j m*∫ r in g j..r, w r
    have dn (m r) : HasDerivAt (N m) (f j m*w r) r := ((cw.integral_hasStrictDerivAt _ _).hasDerivAt.const_mul _).const_add _
    have ds (k r) := (((hasDerivAt_id' r).sub_const (g j)).mul_const (T k)).const_add (S j k)
    --> ds : ∀ (k : ℕ) (r : ℝ), HasDerivAt (fun x => S j k + (x - g j) * T k) (1 * T k) r
    have := ftc (F:=fun r => qf (fun k => S j k+(r-g j)*T k) (w r) (N 0 r) (N 1 r)) (h:=fun r => r^2*v r^2/2+(W j+l)*w r^2) (m j.lt_add_one).le (fun r =>
      ((((((ds 0 r).fun_mul ((d r).fun_mul (d r))).fun_add ((ds 1 r).fun_mul (((d r).const_mul 2).fun_mul (dn 0 r)))).fun_add ((ds 2 r).fun_mul (((d r).const_mul 2).fun_mul (dn 1 r)))).fun_add ((ds 3 r).fun_mul ((dn 0 r).fun_mul (dn 0 r)))).fun_add ((ds 4 r).fun_mul (((dn 0 r).const_mul 2).fun_mul (dn 1 r)))).fun_add ((ds 5 r).fun_mul ((dn 1 r).fun_mul (dn 1 r)))) (by fun_prop) fun r hr => by
      --> r : ℝ;  hr : r ∈ Set.Ioo (g j) (g (j + 1))  ⊢ (long)
      have A := mul_le_mul_of_nonneg_left (H j hj j1 0 (by simp) (v r) (w r) (N 0 r) (N 1 r)) (sub_nonneg.2 hr.2.le)
      --> A : (g (j + 1) - r) * (qf (fun k => (S (j + 1) k - S j k) / (g (j + 1) - g j)) (w r) (N 0 r) (N 1 r) + (qf (S (j + 0)) (w r + v r) (N 0 r + f j 0 * w r) (N 1 r + f j 1 * w r) - qf (S (j + 0)) (w r - v r) (N 0 r - f j 0 * w r) (N 1 r - f j 1 * w r)) / 2) ≤ (g (j + 1) - r) * (g j ^ 2 * v r ^ 2 / 2 + (W j + ↑l) * w r ^ 2)
      --> ⊢ (long)
      have B := mul_le_mul_of_nonneg_left (H j hj j1 1 (by simp) (v r) (w r) (N 0 r) (N 1 r)) (sub_nonneg.2 hr.1.le)
      --> B : (r - g j) * (qf (fun k => (S (j + 1) k - S j k) / (g (j + 1) - g j)) (w r) (N 0 r) (N 1 r) + (qf (S (j + 1)) (w r + v r) (N 0 r + f j 0 * w r) (N 1 r + f j 1 * w r) - qf (S (j + 1)) (w r - v r) (N 0 r - f j 0 * w r) (N 1 r - f j 1 * w r)) / 2) ≤ (r - g j) * (g j ^ 2 * v r ^ 2 / 2 + (W j + ↑l) * w r ^ 2)
      --> ⊢ (long)
      rw [← hT] at A B
      --> A : (g (j + 1) - r) * (qf T (w r) (N 0 r) (N 1 r) + …) ≤ …
      --> B : (r - g j) * (qf T (w r) (N 0 r) (N 1 r) + …) ≤ …  ⊢ (long)
      simp only [qf, E, add_zero] at A B
      trans g j^2*v r^2/2+(W j+l)*w r^2
      · apply le_of_mul_le_mul_left _ h; linear_combination A+B
      --> ⊢ g j ^ 2 * v r ^ 2 / 2 + (W j + ↑l) * w r ^ 2 ≤ r ^ 2 * v r ^ 2 / 2 + (W j + ↑l) * w r ^ 2
      · gcongr; exact hr.1.le
    --> this : qf (fun k => S j k + (g (j + 1) - g j) * T k) (w (g (j + 1))) (N 0 (g (j + 1))) (N 1 (g (j + 1))) - qf (fun k => S j k + (g j - g j) * T k) (w (g j)) (N 0 (g j)) (N 1 (g j)) ≤ ∫ (r : ℝ) in g j..g (j + 1), r ^ 2 * v r ^ 2 / 2 + (W j + ↑l) * w r ^ 2
    simp only [← E, N, sub_self, zero_mul, intervalIntegral.integral_same, mul_zero, add_zero] at this
    --> this : qf (fun k => S (j + 1) k) (w (g (j + 1))) (M j 0 + f j 0 * ∫ (r : ℝ) in g j..g (j + 1), w r) (M j 1 + f j 1 * ∫ (r : ℝ) in g j..g (j + 1), w r) - qf (fun k => S j k) (w (g j)) (M j 0) (M j 1) ≤ …
    simp only [M, sum_range_succ] at this ih ⊢; linarith
section
open Function
lemma slice (i : Fin 34) {F : Cf 34 → ℝ} (h : Integrable F) (p : ∀ x, 0 ≤ ∫ y, F (update x i y)) : 0 ≤ ∫ x, F x := by
  have k := (HI.of h).mp _ ((volume_preserving_piFinSuccAbove (fun _ => Space) i).symm _)
  --> k : HI (fun x => F ((MeasurableEquiv.piFinSuccAbove (fun x => Space) i).symm x)) (∫ (x : Cf 34), F x)
  rw [← k.2]; refine le_of_le_of_eq (integral_nonneg fun z => ?_) (integral_prod_symm _ k.1).symm
  --> z : Fin 33 → Space
  --> ⊢ 0 z ≤ ∫ (x : Space), F ((MeasurableEquiv.piFinSuccAbove (fun x => Space) i).symm (x, z))
  have := p (i.insertNth 0 z)
  --> this : 0 ≤ ∫ (y : Space), F (update (i.insertNth 0 z) i y)
  simp only [Fin.update_insertNth] at this; /-> this : 0 ≤ ∫ (y : Space), F (i.insertNth y z) -/ exact this
lemma slice0 (i : Fin 34) {F : Cf 34 → ℝ} (h : Integrable F) (p : ∀ x, ∫ y, F (update x i y) = 0) : HI F 0 := by
  refine ⟨h, le_antisymm ?_ (slice i h fun x => (p x).ge)⟩
  --> ⊢ ∫ (x : Cf 34), F x ≤ 0
  simpa [integral_neg] using slice i h.neg fun x => by simp [integral_neg, p]
variable {ψ : Cf 34 → ℝ} (sψ : Sm ψ) (cψ : HasCompactSupport ψ) {f : Space → ℝ}
def pj (f : Space → ℝ) (ψ : Cf 34 → ℝ) (i) (x : Cf 34) := f (x i)*∫ y, f y*ψ (update x i y)
lemma cs_up {ψ : Cf 34 → ℝ} (h : HasCompactSupport ψ) (x i) : HasCompactSupport fun y => ψ (update x i y) :=
  h.comp_isClosedEmbedding (isClosedEmbedding_update x i)
def ki (ψ : Cf 34 → ℝ) (i : Fin 34) (x) := ∑ k, fderiv ℝ ψ x (Pi.single i (EuclideanSpace.single k 1))^2/2
def KE (ψ : Cf 34 → ℝ) (x) := ∑ i, ki ψ i x
include sψ in
lemma fd_up (x i y v) : fderiv ℝ (fun y => ψ (update x i y)) y v = fderiv ℝ ψ (update x i y) (Pi.single i v) := by
  rw [HasFDerivAt.fderiv (f:=fun y => ψ (update x i y)) ((sψ.d _).comp y (hasFDerivAt_update x y))]
  --> ⊢ (fderiv ℝ ψ (update x i y) ∘SL ContinuousLinearMap.pi (Pi.single i (ContinuousLinearMap.id ℝ Space))) v = …
  simp only [ContinuousLinearMap.comp_apply]; congr 1; ext1 j; /-> j : Fin 34  ⊢ (ContinuousLinearMap.pi (Pi.single i (ContinuousLinearMap.id ℝ Space))) v j = Pi.single i v j -/ by_cases h : j=i <;> simp [h]
lemma ki_nn (ψ i x) : 0 ≤ ki ψ i x := by unfold ki; /-> ⊢ 0 ≤ ∑ k, (fderiv ℝ ψ x) (Pi.single i (EuclideanSpace.single k 1)) ^ 2 / 2 -/ positivity
include cψ in
lemma csq : HasCompactSupport fun x => ψ x^2 := cψ.comp_left (g:=(·^2)) (by simp)
include sψ cψ
lemma ki_i (i) : Integrable (ki ψ i) := by
  have := sψ.fd.continuous
  --> this : Continuous (fderiv ℝ ψ)
  exact Continuous.integrable_of_hasCompactSupport (by unfold ki; fun_prop) ((cψ.fderiv ℝ).mono fun x h k => h (by simp [ki, k]))
lemma KE_i : Integrable (KE ψ) := integrable_finsetSum _ fun i _ => ki_i sψ cψ i
lemma pot_i {V : Cf 34 → ℝ} (h : LocallyIntegrable V) : Integrable fun x => V x*ψ x^2 :=
  h.integrable_smul_right_of_hasCompactSupport (sψ.c.pow 2) (csq cψ)
lemma pj2 (f1 : Integrable f) (f2 : MemLp f 2) (i) : MemLp (pj f ψ i) 2 := by
  have c := sψ.c
  --> c : Continuous ψ
  obtain ⟨C,b⟩ := cψ.exists_bound_of_continuous c
  --> C : ℝ;  b : ∀ (x : Cf 34), ‖ψ x‖ ≤ C
  let A (z : Cf 33) := ∫ y, f y*ψ (i.insertNth y z)
  have ca : Continuous A := continuous_of_dominated (bound:=fun y => ‖f y‖*C) (fun z => f1.1.mul (Continuous.aestronglyMeasurable (by fun_prop))) (fun z => .of_forall fun y => by rw [norm_mul]; gcongr; apply b) (f1.norm.mul_const _) (.of_forall fun y => by fun_prop)
  have sa : HasCompactSupport A := .intro (IsCompact.image cψ (f:=fun x => i.removeNth x) (by unfold Fin.removeNth; fun_prop)) fun z h => by
    --> z : Cf 33;  h : z ∉ (fun x => i.removeNth x) '' tsupport ψ  ⊢ A z = 0
    have t (y : Space) : ψ (i.insertNth y z)=0 := image_eq_zero_of_notMem_tsupport fun k => h ⟨_,k,by simp⟩
    simp [A, t]
  have : MemLp (fun p : Space × Cf 33 => f p.1*A p.2) 2 := (memLp_two_iff_integrable_sq (f1.mul_prod (ca.integrable_of_hasCompactSupport sa)).1).2 (by
    --> ⊢ Integrable (fun x => (f x.1 * A x.2) ^ 2) (volume.prod volume)
    simp only [mul_pow]; /-> ⊢ Integrable (fun x => f x.1 ^ 2 * A x.2 ^ 2) (volume.prod volume) -/ exact f2.integrable_sq.mul_prod (ca.memLp_of_hasCompactSupport sa).integrable_sq)
  have e : pj f ψ i = fun x => f (x i)*A (i.removeNth x) := by ext x; /-> x : Cf 34  ⊢ pj f ψ i x = f (x i) * A (i.removeNth x) -/ simp [pj, A]
  rw [e]; /-> ⊢ MemLp (fun x => f (x i) * A (i.removeNth x)) 2 volume -/ exact this.comp_measurePreserving (volume_preserving_piFinSuccAbove (fun _ => Space) i)
lemma pj_i (f1 : Integrable f) (f2 : MemLp f 2) (i) : Integrable fun x => pj f ψ i x*ψ x := (pj2 sψ cψ f1 f2 i).integrable_mul (sψ.c.memLp_of_hasCompactSupport (p:=2) cψ)
lemma pj_s (f1 : Integrable f) (i x) : HI (fun y => pj f ψ i (update x i y)*ψ (update x i y)) ((∫ y, f y*ψ (update x i y))^2) := by
  have c := sψ.c
  --> c : Continuous ψ
  exact ((HI.of (f1.locallyIntegrable.integrable_smul_right_of_hasCompactSupport (by fun_prop) (cs_up cψ x i))).cm (∫ y, f y*ψ (update x i y))).cg (fun y => by simp [pj]; ring) (sq _)
lemma pauli (P : Pauli 17 ψ) (N : ∫ x, ψ x^2=1) (f1 : Integrable f) (f2 : MemLp f 2) : ∑ i, ∫ x, pj f ψ i x*ψ x ≤ 2*∫ x, f x^2 := by
  have c := sψ.c
  --> c : Continuous ψ
  obtain ⟨C,b⟩ := cψ.exists_bound_of_continuous c
  --> C : ℝ;  b : ∀ (x : Cf 34), ‖ψ x‖ ≤ C
  have L := pj2 sψ cψ f1 f2
  --> L : ∀ (i : Fin 34), MemLp (pj f ψ i) 2 volume
  have I (i) := HI.of (pj_i sψ cψ f1 f2 i)
  --> I : ∀ (i : Fin 34), HI (fun x => pj f ψ i x * ψ x) (∫ (x : Cf 34), pj f ψ i x * ψ x)
  set n := ∫ x, f x^2
  --> ⊢ ∑ i, ∫ (x : Cf 34), pj f ψ i x * ψ x ≤ 2 * n
  have O (i j : Fin 34) (h : i.val<17 ↔ j.val<17) : HI (fun x => pj f ψ i x*pj f ψ j x) (if i=j then n*∫ x, pj f ψ i x*ψ x else 0) := by
    split_ifs with e
    --> e : i = j  ⊢ HI (fun x => pj f ψ i x * pj f ψ j x) (n * ∫ (x : Cf 34), pj f ψ i x * ψ x)
    · subst e
      --> h : ↑i < 17 ↔ ↑i < 17  ⊢ HI (fun x => pj f ψ i x * pj f ψ i x) (n * ∫ (x : Cf 34), pj f ψ i x * ψ x)
      refine ((slice0 i (F:=fun x => pj f ψ i x^2-n*(pj f ψ i x*ψ x)) ((L i).integrable_sq.sub ((I i).cm n).1) fun x => ?_).add ((I i).cm n)).cg (fun x => by ring) (by ring)
      --> x : Fin 34 → Space
      --> ⊢ ∫ (y : Space), pj f ψ i (update x i y) ^ 2 - n * (pj f ψ i (update x i y) * ψ (update x i y)) = 0
      exact ((((HI.of f2.integrable_sq).cm ((∫ y, f y*ψ (update x i y))^2)).sub ((pj_s sψ cψ f1 i x).cm n)).cg (fun y => by simp [pj]; ring) (by ring)).2
    --> e : ¬i = j  ⊢ HI (fun x => pj f ψ i x * pj f ψ j x) 0
    refine slice0 i ((L i).integrable_mul (L j)) fun x => ?_
    --> x : Fin 34 → Space  ⊢ ∫ (y : Space), pj f ψ i (update x i y) * pj f ψ j (update x i y) = 0
    let G (y z) := f y*f z*ψ (update (update x i y) j z)
    have s := integral_integral_swap (f:=G) ((f1.mul_prod f1).mul_bdd (Continuous.aestronglyMeasurable (by fun_prop)) (.of_forall fun _ => b _))
    --> s : ∫ (x : Space), ∫ (y : Space), G x y ∂volume ∂volume = ∫ (y : Space), ∫ (x : Space), G x y ∂volume ∂volume
    have a (y z) : G y z = -G z y := by
      simp only [G]; rw [← mul_neg, ← P i j e h, mul_comm (f y)]; congr 2; ext1 k
      --> k : Fin 34  ⊢ update (update x i y) j z k = (update (update x i z) j y ∘ ⇑(Equiv.swap i j)) k
      simp only [comp, update_apply, Equiv.swap_apply_def]; /-> ⊢ (if k = j then z else if k = i then y else x k) = if (if k = i then j else if k = j then i else k) = j then y else if (if k = i then j else if k = j then i else k) = i then z else x (if k = i then j else if k = j then i else k) -/ grind
    conv_rhs at s => enter [2,z,2,y]; rw [a]
    --> s : ∫ (x : Space), ∫ (y : Space), G x y ∂volume ∂volume = ∫ (z : Space), ∫ (y : Space), -G z y ∂volume ∂volume
    simp only [integral_neg] at s
    --> s : ∫ (x : Space), ∫ (y : Space), G x y ∂volume ∂volume = -∫ (x : Space), ∫ (y : Space), G x y ∂volume ∂volume
    have z : ∫ y, ∫ z, G y z = 0 := by linarith
    rw [← mul_zero (f (x j)*∫ y, f y*ψ (update x i y)), ← z, ← integral_const_mul]
    --> ⊢ … = ∫ (a : Space), (f (x j) * ∫ (y : Space), f y * ψ (update x i y)) * ∫ (z : Space), G a z
    congr! 2 with y; simp only [G, mul_assoc, integral_const_mul]; simp [pj, Ne.symm e]; /-> x✝ : Space  ⊢ (f x✝ * …) * (f (x j) * ∫ (y : Space), f y * ψ (update (update x i x✝) j y)) = f (x j) * ((∫ (y : Space), f y * ψ (update x i y)) * (f x✝ * ∫ (a : Space), f a * ψ (update (update x i x✝) j a))) -/ ring
  have B (s : Finset (Fin 34)) (h : ∀ i ∈ s, ∀ j ∈ s, (i.val<17 ↔ j.val<17)) : ∑ i ∈ s, ∫ x, pj f ψ i x*ψ x ≤ n := by
    set t := ∑ i ∈ s, ∫ x, pj f ψ i x*ψ x
    --> ⊢ t ≤ n
    have a : HI (fun x => (∑ i ∈ s, pj f ψ i x)^2) (n*t) := (HI.sum s fun i p => HI.sum s fun j q => O i j (h i p j q)).cg (fun x => by rw [sq, sum_mul_sum]) (by simp [t, mul_sum])
    have : 0 ≤ n*t+t^2*1-2*t*t := ((a.add ((HI.pos N one_pos).cm (t^2))).sub ((HI.sum s fun i _ => I i).cm (2*t))).nn fun x => by
      --> x : Cf 34  ⊢ 0 ≤ (∑ i ∈ s, pj f ψ i x) ^ 2 + t ^ 2 * ψ x ^ 2 - 2 * t * ∑ i ∈ s, pj f ψ i x * ψ x
      rw [← sum_mul]; /-> ⊢ 0 ≤ (∑ i ∈ s, pj f ψ i x) ^ 2 + t ^ 2 * ψ x ^ 2 - 2 * t * ((∑ i ∈ s, pj f ψ i x) * ψ x) -/ linarith [sq_nonneg (∑ i ∈ s, pj f ψ i x-t*ψ x)]
    have : 0 ≤ n := by positivity
    nlinarith
  rw [← sum_filter_add_sum_filter_not _ fun i : Fin 34 => i.val<17, two_mul]
  --> ⊢ (∑ x with ↑x < 17, ∫ (x_1 : Cf 34), pj f ψ x x_1 * ψ x_1) + ∑ x with ¬↑x < 17, ∫ (x_1 : Cf 34), pj f ψ x x_1 * ψ x_1 ≤ n + n
  apply add_le_add <;> apply B <;> grind
omit sψ cψ in
lemma li1' (i : Fin 34) {V : Space → ℝ} (h : Integrable V) : LocallyIntegrable fun x : Cf 34 => V (x i) :=
  li1 i (h.mul_bdd (c:=1) (ga_c _ _).aestronglyMeasurable (.of_forall fun x => by simp [ga]))
lemma many (P : Pauli 17 ψ) (N : ∫ x, ψ x^2=1) {V B t} (h : Ob V B t) (iv : Integrable V) (mb : MeasurableSet B) :
    ∃ v, HI (fun x => ∑ i, (B.indicator (fun _ => ki ψ i x) (x i)+V (x i)*ψ x^2)) v ∧ -2*t ≤ v := by
  obtain ⟨ι,_,f,hf,ht,h⟩ := h
  --> ι : Type;  w✝ : Fintype ι;  f : ι → Space → ℝ
  --> hf : ∀ (a : ι), Integrable (f a) volume ∧ MemLp (f a) 2 volume
  --> ht : ∑ a, ∫ (x : Space), f a x ^ 2 ≤ t
  --> h : ∀ (u : Space → ℝ), Sm u → 0 ≤ (∫ (x : Space), B.indicator (k1 u) x + V x * u x ^ 2) + ∑ a, (∫ (x : Space), f a x * u x) ^ 2
  have I (i) : Integrable fun x : Cf 34 => B.indicator (fun _ => ki ψ i x) (x i)+V (x i)*ψ x^2 := ((ki_i sψ cψ i).indicator (measurable_pi_apply i mb)).add (pot_i sψ cψ (li1' i iv))
  --> I : ∀ (i : Fin 34), Integrable (fun x => B.indicator (fun x_1 => ki ψ i x) (x i) + V (x i) * ψ x ^ 2) volume
  refine ⟨_, HI.sum _ fun i _ => .of (I i), ?_⟩
  --> ⊢ -2 * t ≤ ∑ i, ∫ (x : Cf 34), B.indicator (fun x_1 => ki ψ i x) (x i) + V (x i) * ψ x ^ 2
  have J (i) := (HI.of (I i)).add (HI.sum univ fun a _ => .of (pj_i sψ cψ (hf a).1 (hf a).2 i))
  --> J : ∀ (i : Fin 34), HI (fun x => B.indicator (fun x_1 => ki ψ i x) (x i) + V (x i) * ψ x ^ 2 + ∑ i_1, pj (f i_1) ψ i x * ψ x) ((∫ (x : Cf 34), B.indicator (fun x_1 => ki ψ i x) (x i) + V (x i) * ψ x ^ 2) + ∑ i_1, ∫ (x : Cf 34), pj (f i_1) ψ i x * ψ x)
  have A := sum_nonneg (s:=univ) fun i _ => (slice i (J i).1 fun x => by
    --> i : Fin 34;  x✝ : i ∈ univ;  x : Fin 34 → Space
    --> ⊢ 0 ≤ ∫ (y : Space), B.indicator (fun x_1 => ki ψ i (update x i y)) (update x i y i) + V (update x i y i) * ψ (update x i y) ^ 2 + ∑ i_1, pj (f i_1) ψ i (update x i y) * ψ (update x i y)
    have s : Sm fun y => ψ (update x i y) := ContDiff.comp sψ (contDiff_update _ x i)
    have c := cs_up cψ x i
    --> c : HasCompactSupport fun y => ψ (update x i y)
    have a := (k1_c s).integrable_of_hasCompactSupport (μ:=volume) ((c.fderiv ℝ).mono fun x h k => h (by simp [k1, pd, k]))
    --> a : Integrable (k1 fun y => ψ (update x i y)) volume
    have b := iv.locallyIntegrable.integrable_smul_right_of_hasCompactSupport (s.c.pow 2) (cs_up (csq cψ) x i)
    --> b : Integrable (fun x_1 => V x_1 • ((fun y => ψ (update x i y)) ^ 2) x_1) volume
    refine (h _ s).trans (((HI.of ((a.indicator mb).add b)).add (HI.sum univ fun a _ => pj_s sψ cψ (hf a).1 i x)).cg (fun y => ?_) rfl).2.ge
    --> y : Space
    --> ⊢ … = (B.indicator (k1 fun y => ψ (update x i y)) + fun x_1 => V x_1 • ((fun y => ψ (update x i y)) ^ 2) x_1) y + ∑ i_1, pj (f i_1) ψ i (update x i y) * ψ (update x i y)
    simp [Set.indicator, k1, pd, ki, fd_up sψ]; congr 1; simp).trans (J i).2.le
  --> A : 0 ≤ ∑ i, ((∫ (x : Cf 34), B.indicator (fun x_1 => ki ψ i x) (x i) + V (x i) * ψ x ^ 2) + ∑ i_1, ∫ (x : Cf 34), pj (f i_1) ψ i x * ψ x)
  have C := sum_le_sum (s:=univ) fun a _ => pauli sψ cψ P N (hf a).1 (hf a).2
  --> C : ∑ i, ∑ i_1, ∫ (x : Cf 34), pj (f i) ψ i_1 x * ψ x ≤ ∑ i, 2 * ∫ (x : Space), f i x ^ 2
  rw [sum_add_distrib] at A; rw [sum_comm, ← mul_sum] at C; /-> A : 0 ≤ (∑ x, ∫ (x_1 : Cf 34), B.indicator (fun x_2 => ki ψ x x_1) (x_1 x) + V (x_1 x) * ψ x_1 ^ 2) + ∑ x, ∑ i, ∫ (x_1 : Cf 34), pj (f i) ψ x x_1 * ψ x_1;  C : ∑ y, ∑ x, ∫ (x_1 : Cf 34), pj (f x) ψ y x_1 * ψ x_1 ≤ 2 * ∑ i, ∫ (x : Space), f i x ^ 2 -/ linarith
end
def En (V ψ : Cf 34 → ℝ) := ∫ x, KE ψ x+V x*ψ x^2
def St (ψ : Cf 34 → ℝ) := Sm ψ ∧ HasCompactSupport ψ ∧ Pauli 17 ψ
def Lb (V : Cf 34 → ℝ) (E : ℝ) := ∀ ψ, St ψ → E*∫ x, ψ x^2 ≤ En V ψ
lemma St.en {ψ V} (h : St ψ) (l : LocallyIntegrable V) : HI (fun x => KE ψ x+V x*ψ x^2) (En V ψ) := .of ((KE_i h.1 h.2.1).add (pot_i h.1 h.2.1 l))
lemma St.sq {ψ} (h : St ψ) : HI (fun x => ψ x^2) (∫ x, ψ x^2) := .of (h.1.c.memLp_of_hasCompactSupport h.2.1).integrable_sq
def Sy (F : Cf 34 → ℝ) := ∀ (σ : Equiv.Perm (Fin 34)) x, F (x ∘ σ) = F x
lemma Sy.p {F ψ} (s : Sy F) (h : Pauli 17 ψ) : Pauli 17 fun x => F x*ψ x := fun i j a b x => by simp only [s _ x, h i j a b]; /-> ⊢ F x * -ψ x = -(F x * ψ x) -/ ring
lemma St.mul {ψ F} (h : St ψ) (c : Sm F) (s : Sy F) : St fun x => F x*ψ x := ⟨ContDiff.mul c h.1, h.2.1.mul_left, s.p h.2.2⟩
lemma Lb.of {V E} (h : ∀ ψ, St ψ → ∫ x, ψ x^2=1 → E ≤ En V ψ) : Lb V E := by
  intro ψ s
  --> ψ : Cf 34 → ℝ;  s : St ψ  ⊢ E * ∫ (x : Cf 34), ψ x ^ 2 ≤ En V ψ
  rcases (s.sq.nn fun _ => sq_nonneg _).eq_or_lt with z|p
  --> z : 0 = ∫ (x : Cf 34), ψ x ^ 2
  · have := (integral_eq_zero_iff_of_nonneg (fun _ => sq_nonneg _) s.sq.1).1 z.symm
    --> this : (fun x => ψ x ^ 2) =ᵐ[volume] 0
    have := (Continuous.ae_eq_iff_eq volume (s.1.c.pow 2) continuous_const).1 this
    --> this : ψ ^ 2 = fun x => Real.zero✝
    obtain rfl : ψ = fun _ => 0 := funext fun x => sq_eq_zero_iff.1 (congrFun this x)
    --> s : St fun x => 0;  z : 0 = ∫ (x : Cf 34), (fun x => 0) x ^ 2
    --> this✝ : (fun x => (fun x => 0) x ^ 2) =ᵐ[volume] 0;  this : (fun x => 0) ^ 2 = fun x => Real.zero✝
    --> ⊢ E * ∫ (x : Cf 34), (fun x => 0) x ^ 2 ≤ En V fun x => 0
    simp [En, KE, ki]
  --> p : 0 < ∫ (x : Cf 34), ψ x ^ 2
  obtain ⟨c,e⟩ : ∃ c : ℝ, c^2 = (∫ x, ψ x^2)⁻¹ := ⟨_, sq_sqrt (by positivity)⟩
  have := h _ (s.mul (F:=fun _ => c) contDiff_const fun _ _ => rfl) (by simp [mul_pow, integral_const_mul, e, p.ne'])
  --> this : E ≤ En V fun x => c * ψ x
  rw [← le_inv_mul_iff₀' p, ← e, En, ← integral_const_mul]
  --> ⊢ E ≤ ∫ (a : Cf 34), c ^ 2 * (KE ψ a + V a * ψ a ^ 2)
  refine this.trans_eq (integral_congr_ae (.of_forall fun x => ?_))
  --> x : Cf 34
  --> ⊢ (fun x => KE (fun x => c * ψ x) x + V x * (fun x => c * ψ x) x ^ 2) x = (fun a => c ^ 2 * (KE ψ a + V a * ψ a ^ 2)) x
  simp [KE, ki, ((s.1.d x).const_mul c).fderiv, mul_pow, mul_div_assoc, ← mul_sum]; /-> ⊢ c ^ 2 * ∑ i, ∑ i_1, (fderiv ℝ ψ x) (Pi.single i (EuclideanSpace.single i_1 1)) ^ 2 / 2 + V x * (c ^ 2 * ψ x ^ 2) = c ^ 2 * (∑ i, ∑ k, (fderiv ℝ ψ x) (Pi.single i (EuclideanSpace.single k 1)) ^ 2 / 2 + V x * ψ x ^ 2) -/ ring
lemma Lb.ext {V E ψ n t v} (h : Lb V E) (s : Sm ψ) (P : Pauli 17 ψ) (N : HI (fun x => ψ x^2) n) (T : HI (KE ψ) t) (W : HI (fun x => V x*ψ x^2) v) : E*n ≤ t+v := by
  let b : ContDiffBump (0:Space) := ⟨1,2,one_pos,one_lt_two⟩
  obtain ⟨χ,sc,cc,sy,z⟩ : ∃ χ : Cf 34 → ℝ, Sm χ ∧ HasCompactSupport χ ∧ Sy χ ∧ χ 0=1 := by
    refine ⟨fun x => ∏ i, b (x i), contDiff_prod fun i _ => b.contDiff.comp (contDiff_apply ℝ _ i), .intro (isCompact_univ_pi fun _ => b.hasCompactSupport) fun x h => ?_, fun σ x => Equiv.prod_comp σ fun i => b (x i), prod_eq_one fun _ _ => b.one_of_mem_closedBall (by simp [b])⟩
    --> x : Cf 34;  h : x ∉ Set.univ.pi fun x => tsupport ↑b  ⊢ ∏ i, ↑b (x i) = 0
    obtain ⟨i,h⟩ := not_forall.1 (mt Set.mem_univ_pi.2 h)
    --> i : Fin 34;  h : x i ∉ tsupport ↑b
    exact prod_eq_zero (mem_univ i) (image_eq_zero_of_notMem_tsupport h)
  have c1 := sc.c; have c2 := sc.fd.continuous; have c3 := s.c; have c4 := s.fd.continuous
  --> c1 : Continuous χ;  c2 : Continuous (fderiv ℝ χ);  c3 : Continuous ψ;  c4 : Continuous (fderiv ℝ ψ)
  obtain ⟨A,hA⟩ := (csq cc).exists_bound_of_continuous (c1.pow 2)
  --> A : ℝ;  hA : ∀ (x : Cf 34), ‖χ x ^ 2‖ ≤ A
  obtain ⟨B,hB⟩ := ((cc.fderiv ℝ).mono (f':=KE χ) fun x h k => h (by simp [KE, ki, k])).exists_bound_of_continuous (by unfold KE ki; /-> ⊢ Continuous fun x => ∑ i, ∑ k, (fderiv ℝ χ x) (Pi.single i (EuclideanSpace.single k 1)) ^ 2 / 2 -/ fun_prop)
  --> B : ℝ;  hB : ∀ (x : Cf 34), ‖KE χ x‖ ≤ B
  let K (e : ℝ) (x : Cf 34) := ∑ i, ∑ k, (χ (e•x)*fderiv ℝ ψ x (Pi.single i (EuclideanSpace.single k 1))+ψ x*(e*fderiv ℝ χ (e•x) (Pi.single i (EuclideanSpace.single k 1))))^2/2
  have kn (ψ x) : 0 ≤ KE ψ x := sum_nonneg fun _ _ => ki_nn ..
  have kb (e x) : K e x ≤ 2*χ (e•x)^2*KE ψ x+2*e^2*ψ x^2*KE χ (e•x) := by
    simp only [K, KE, ki, mul_sum, ← sum_add_distrib]; gcongr with i _ k _
    --> i : Fin 34;  a✝¹ : i ∈ univ;  k : Fin 3;  a✝ : k ∈ univ
    --> ⊢ (χ (e • x) * (fderiv ℝ ψ x) (Pi.single i (EuclideanSpace.single k 1)) + ψ x * (e * (fderiv ℝ χ (e • x)) (Pi.single i (EuclideanSpace.single k 1)))) ^ 2 / 2 ≤ 2 * χ (e • x) ^ 2 * ((fderiv ℝ ψ x) (Pi.single i (EuclideanSpace.single k 1)) ^ 2 / 2) + 2 * e ^ 2 * ψ x ^ 2 * ((fderiv ℝ χ (e • x)) (Pi.single i (EuclideanSpace.single k 1)) ^ 2 / 2)
    linarith [add_sq_le (a:=χ (e•x)*fderiv ℝ ψ x (Pi.single i (EuclideanSpace.single k 1))) (b:=ψ x*(e*fderiv ℝ χ (e•x) (Pi.single i (EuclideanSpace.single k 1))))]
  have C1 : ContinuousAt (fun e => ∫ x, K e x+χ (e•x)^2*(V x*ψ x^2)) 0 := by
    refine continuousAt_of_dominated (bound:=fun x => 2*A*KE ψ x+2*1^2*ψ x^2*B+A*‖V x*ψ x^2‖) (.of_forall fun e => (Continuous.aestronglyMeasurable (by fun_prop)).add ((Continuous.aestronglyMeasurable (by fun_prop)).mul W.1.1)) ?_ (((T.1.const_mul _).add ((N.1.const_mul _).mul_const _)).add (W.1.norm.const_mul _)) (.of_forall fun x => Continuous.continuousAt (by fun_prop))
    --> ⊢ ∀ᶠ (x : ℝ) in nhds 0, ∀ᵐ (a : Cf 34), ‖K x a + χ (x • a) ^ 2 * (V a * ψ a ^ 2)‖ ≤ 2 * A * KE ψ a + 2 * 1 ^ 2 * ψ a ^ 2 * B + A * ‖V a * ψ a ^ 2‖
    filter_upwards [Icc_mem_nhds (neg_one_lt_zero (R:=ℝ)) one_pos] with e he
    --> e : ℝ;  he : e ∈ Set.Icc (-1) 1  ⊢ ∀ᵐ (a : Cf 34), ‖K e a + χ (e • a) ^ 2 * (V a * ψ a ^ 2)‖ ≤ …
    refine .of_forall fun x => norm_add_le_of_le ?_ (norm_mul_le_of_le (hA _) le_rfl)
    --> x : Cf 34  ⊢ ‖K e x‖ ≤ 2 * A * KE ψ x + 2 * 1 ^ 2 * ψ x ^ 2 * B
    rw [norm_of_nonneg (by positivity)]; refine (kb e x).trans ?_
    --> ⊢ 2 * χ (e • x) ^ 2 * KE ψ x + 2 * e ^ 2 * ψ x ^ 2 * KE χ (e • x) ≤ 2 * A * KE ψ x + 2 * 1 ^ 2 * ψ x ^ 2 * B
    have := kn ψ x; have := kn χ (e•x)
    --> this✝ : 0 ≤ KE ψ x;  this : 0 ≤ KE χ (e • x)
    gcongr 2*?_*_+2*?_*_*?_
    --> ⊢ χ (e • x) ^ 2 ≤ A
    exacts [le_of_abs_le (hA _), sq_le_sq' he.1 he.2, le_of_abs_le (hB _)]
  have C2 : Continuous fun e : ℝ => ∫ x, χ (e•x)^2*ψ x^2 := continuous_of_dominated (fun e => Continuous.aestronglyMeasurable (by fun_prop)) (fun e => .of_forall fun x => norm_mul_le_of_le (hA _) le_rfl) (N.1.norm.const_mul A) (.of_forall fun x => by fun_prop)
  have := le_of_tendsto_of_tendsto (b:=nhdsWithin (0:ℝ) {0}ᶜ) (((C2.tendsto 0).const_mul E).mono_left nhdsWithin_le_nhds) (C1.mono_left nhdsWithin_le_nhds) (eventually_nhdsWithin_of_forall fun e he => by
    --> e : ℝ;  he : e ∈ {0}ᶜ
    --> ⊢ (fun x => E * ∫ (x_1 : Cf 34), χ (x • x_1) ^ 2 * ψ x_1 ^ 2) e ≤ (fun e => ∫ (x : Cf 34), K e x + χ (e • x) ^ 2 * (V x * ψ x ^ 2)) e
    have q : Sm fun x => χ (e•x) := ContDiff.comp sc (contDiff_const_smul e)
    have := h (fun x => χ (e•x)*ψ x) ⟨ContDiff.mul q s, (cc.comp_smul he).mul_right, Sy.p (fun σ x => sy σ (e•x)) P⟩
    --> this : E * ∫ (x : Cf 34), (χ (e • x) * ψ x) ^ 2 ≤ En V fun x => χ (e • x) * ψ x
    simpa [En, KE, ki, K, mul_pow, ((q.d _).fun_mul (s.d _)).fderiv, fderiv_comp_smul, mul_left_comm (V _)] using this)
  --> this : E * ∫ (x : Cf 34), χ (0 • x) ^ 2 * ψ x ^ 2 ≤ (fun e => ∫ (x : Cf 34), K e x + χ (e • x) ^ 2 * (V x * ψ x ^ 2)) 0
  rw [← (T.add W).2, ← N.2]; /-> ⊢ E * ∫ (x : Fin 34 → Space), (fun x => ψ x ^ 2) x ≤ ∫ (x : Cf 34), (fun x => KE ψ x + V x * ψ x ^ 2) x -/ simpa [K, z, KE, ki] using this
lemma ims {V P θ ψ E} (lv : LocallyIntegrable V) (lp : LocallyIntegrable P) (A : Lb V E) (B : Lb (fun x => V x-P x) E) (st : Sm θ) (sy : Sy θ) (s : St ψ) {U} (lu : LocallyIntegrable U) {q : ℝ}
    (h : ∀ᵐ x, V x+KE θ x-sin (θ x)^2*P x+q ≤ U x) (N : ∫ x, ψ x^2=1) : E+q ≤ En U ψ := by
  have a := s.mul (F:=fun x => cos (θ x)) (ContDiff.cos st) fun σ x => by simp only [sy σ x]
  --> a : St fun x => cos (θ x) * ψ x
  have b := s.mul (F:=fun x => sin (θ x)) (ContDiff.sin st) fun σ x => by simp only [sy σ x]
  --> b : St fun x => sin (θ x) * ψ x
  have n := ((a.sq.add b.sq).cg (g:=fun x => ψ x^2) (fun x => by rw [mul_pow, cos_sq']; ring) rfl).2
  --> n : ∫ (x : Cf 34), (fun x => ψ x ^ 2) x = (∫ (x : Cf 34), (cos (θ x) * ψ x) ^ 2) + ∫ (x : Cf 34), (sin (θ x) * ψ x) ^ 2
  have := (((a.en lv).add (b.en (V:=fun x => V x-P x) (lv.sub lp))).add (s.sq.cm q)).le (s.en lu) (h.mono fun x h => by
    --> x : Cf 34;  h : V x + KE θ x - sin (θ x) ^ 2 * P x + q ≤ U x
    --> ⊢ KE (fun x => cos (θ x) * ψ x) x + V x * (cos (θ x) * ψ x) ^ 2 + (KE (fun x => sin (θ x) * ψ x) x + (V x - P x) * (sin (θ x) * ψ x) ^ 2) + q * ψ x ^ 2 ≤ KE ψ x + U x * ψ x ^ 2
    have k : KE (fun x => cos (θ x)*ψ x) x+KE (fun x => sin (θ x)*ψ x) x = KE ψ x+KE θ x*ψ x^2 := by
      simp only [KE, ki, sum_mul, ← sum_add_distrib, ((st.d x).cos.fun_mul (s.1.d x)).fderiv, ((st.d x).sin.fun_mul (s.1.d x)).fderiv]
      --> ⊢ ∑ x_1, ∑ x_2, ((cos (θ x) • fderiv ℝ ψ x + ψ x • -sin (θ x) • fderiv ℝ θ x) (Pi.single x_1 (EuclideanSpace.single x_2 1)) ^ 2 / 2 + (sin (θ x) • fderiv ℝ ψ x + ψ x • cos (θ x) • fderiv ℝ θ x) (Pi.single x_1 (EuclideanSpace.single x_2 1)) ^ 2 / 2) = ∑ x_1, ∑ x_2, ((fderiv ℝ ψ x) (Pi.single x_1 (EuclideanSpace.single x_2 1)) ^ 2 / 2 + (fderiv ℝ θ x) (Pi.single x_1 (EuclideanSpace.single x_2 1)) ^ 2 / 2 * ψ x ^ 2)
      congr! 2; simp; ring_nf; rw [cos_sq']; /-> x✝¹ : Fin 34;  a✝¹ : x✝¹ ∈ univ;  x✝ : Fin 3;  a✝ : x✝ ∈ univ  ⊢ (long) -/ ring
    simp only [mul_pow, cos_sq']; /-> ⊢ KE (fun x => cos (θ x) * ψ x) x + V x * ((1 - sin (θ x) ^ 2) * ψ x ^ 2) + (KE (fun x => sin (θ x) * ψ x) x + (V x - P x) * (sin (θ x) ^ 2 * ψ x ^ 2)) + q * ψ x ^ 2 ≤ KE ψ x + U x * ψ x ^ 2 -/ linarith [mul_le_mul_of_nonneg_right h (sq_nonneg (ψ x))])
  --> this : ((En V fun x => cos (θ x) * ψ x) + En (fun x => V x - P x) fun x => sin (θ x) * ψ x) + q * ∫ (x : Cf 34), ψ x ^ 2 ≤ En U ψ
  rw [N] at n this; /-> n : 1 = (∫ (x : Cf 34), (cos (θ x) * ψ x) ^ 2) + ∫ (x : Cf 34), (sin (θ x) * ψ x) ^ 2;  this : ((En V fun x => cos (θ x) * ψ x) + En (fun x => V x - P x) fun x => sin (θ x) * ψ x) + q * 1 ≤ En U ψ -/ linear_combination this+A _ a+B _ b+E*n
section
open Equiv
variable {n : ℕ} (sp : Fin n → Prop) [DecidablePred sp]
def wt (σ : Perm (Fin n)) : ℝ := if ∀ k, sp (σ k) ↔ sp k then ((Perm.sign σ : ℤ) : ℝ) else 0
lemma wt_n {σ} (h : wt sp σ ≠ 0) : ∀ k, sp (σ k) ↔ sp k := by by_contra k; exact h (if_neg k)
lemma wt_s (σ) {i j} (e : i≠j) (h : sp i ↔ sp j) : wt sp (σ*swap i j) = -wt sp σ := by
  have : (∀ k, sp ((σ*swap i j) k) ↔ sp k) ↔ ∀ k, sp (σ k) ↔ sp k := by
    constructor <;> intro a k <;> have := a (swap i j k) <;> simp only [Perm.mul_apply] at * <;> grind
  simp only [wt, this]; /-> ⊢ (if ∀ (k : Fin n), sp (σ k) ↔ sp k then ↑↑(Perm.sign (σ * swap i j)) else 0) = -if ∀ (k : Fin n), sp (σ k) ↔ sp k then ↑↑(Perm.sign σ) else 0 -/ split_ifs <;> simp [e]
def NW := ∑ σ, wt sp σ^2
lemma NW_p : 0<NW sp := sum_pos' (fun _ _ => sq_nonneg _) ⟨1, mem_univ _, by simp [wt]⟩
variable {S : Fin n → Fin n → ℝ} (hS : ∀ a b, (sp a ↔ sp b) → S a b = if a=b then 1 else 0)
include hS
lemma nz {σ τ : Perm (Fin n)} {s : Finset (Fin n)} {v : ℝ} (h : wt sp σ*wt sp τ*(v*∏ k ∈ s, S (σ k) (τ k)) ≠ 0) (k) (m : k ∈ s) : σ k=τ k := by
  simp only [mul_ne_zero_iff, prod_ne_zero_iff] at h
  --> h : (wt sp σ ≠ 0 ∧ wt sp τ ≠ 0) ∧ v ≠ 0 ∧ ∀ a ∈ s, S (σ a) (τ a) ≠ 0
  by_contra e; apply h.2.2 k m
  --> e : ¬σ k = τ k  ⊢ S (σ k) (τ k) = 0
  rw [hS _ _ ((wt_n sp h.1.1 k).trans (wt_n sp h.1.2 k).symm), if_neg e]
lemma sc1 (T : Fin n → Fin n → ℝ) (i) : ∑ σ, ∑ τ, wt sp σ*wt sp τ*(T (σ i) (τ i)*∏ k ∈ univ.erase i, S (σ k) (τ k)) = ∑ σ, wt sp σ^2*T (σ i) (σ i) := by
  congr! 1 with σ; rw [Fintype.sum_eq_single σ]
  --> σ : Perm (Fin n);  a✝ : σ ∈ univ
  --> ⊢ wt sp σ * wt sp σ * (T (σ i) (σ i) * ∏ k ∈ univ.erase i, S (σ k) (σ k)) = wt sp σ ^ 2 * T (σ i) (σ i)
  · simp [hS _ _ Iff.rfl, sq]
  --> σ : Perm (Fin n);  a✝ : σ ∈ univ
  --> ⊢ ∀ (x : Perm (Fin n)), x ≠ σ → wt sp σ * wt sp x * (T (σ i) (x i) * ∏ k ∈ univ.erase i, S (σ k) (x k)) = 0
  intro τ e; by_contra h
  --> τ : Perm (Fin n);  e : τ ≠ σ
  --> h : ¬wt sp σ * wt sp τ * (T (σ i) (τ i) * ∏ k ∈ univ.erase i, S (σ k) (τ k)) = 0  ⊢ False
  have a (k) (p : k≠i) := nz sp hS h k (by simpa)
  --> a : ∀ (k : Fin n), k ≠ i → σ k = τ k
  obtain ⟨k,b⟩ := σ.surjective (τ i)
  --> k : Fin n;  b : σ k = τ i
  refine e (Equiv.ext fun m => ?_)
  --> m : Fin n  ⊢ τ m = σ m
  have := τ.injective (a₁:=k) (a₂:=i); /-> this : τ k = τ i → k = i -/ grind
lemma sc2 (G : Fin n → Fin n → Fin n → Fin n → ℝ) (i j σ) (e : i≠j) : ∑ τ, wt sp σ*wt sp τ*(G (σ i) (τ i) (σ j) (τ j)*∏ k ∈ (univ.erase i).erase j, S (σ k) (τ k)) = wt sp σ^2*(G (σ i) (σ i) (σ j) (σ j)-if sp (σ i) ↔ sp (σ j) then G (σ i) (σ j) (σ j) (σ i) else 0) := by
  by_cases z : wt sp σ=0
  --> z : wt sp σ = 0
  · simp [z]
  --> z : ¬wt sp σ = 0
  have w := wt_n sp z
  --> w : ∀ (k : Fin n), sp (σ k) ↔ sp k
  rw [Fintype.sum_eq_add σ (σ*swap i j) (by simpa)]
  --> ⊢ wt sp σ * wt sp σ * (G (σ i) (σ i) (σ j) (σ j) * ∏ k ∈ (univ.erase i).erase j, S (σ k) (σ k)) + wt sp σ * wt sp (σ * swap i j) * (G (σ i) ((σ * swap i j) i) (σ j) ((σ * swap i j) j) * ∏ k ∈ (univ.erase i).erase j, S (σ k) ((σ * swap i j) k)) = …
  · rw [prod_eq_one (by simp [hS _ _ Iff.rfl]), prod_eq_one (by simp +contextual [swap_apply_def, hS _ _ Iff.rfl])]
    --> ⊢ wt sp σ * wt sp σ * (G (σ i) (σ i) (σ j) (σ j) * 1) + wt sp σ * wt sp (σ * swap i j) * (… * 1) = …
    simp only [w]; split_ifs with h
    --> h : sp i ↔ sp j  ⊢ … = wt sp σ ^ 2 * (G (σ i) (σ i) (σ j) (σ j) - G (σ i) (σ j) (σ j) (σ i))
    · simp [wt_s sp σ e h]; /-> ⊢ wt sp σ * wt sp σ * G (σ i) (σ i) (σ j) (σ j) + -(wt sp σ * wt sp σ * G (σ i) (σ j) (σ j) (σ i)) = … -/ ring
    --> h : ¬(sp i ↔ sp j)  ⊢ … = wt sp σ ^ 2 * (G (σ i) (σ i) (σ j) (σ j) - 0)
    · rw [show wt sp (σ*swap i j)=0 from if_neg fun k => h (by simpa [w] using k j)]; /-> ⊢ … + wt sp σ * 0 * … = … -/ ring
  --> ⊢ ∀ (x : Perm (Fin n)), x ≠ σ ∧ x ≠ σ * swap i j → wt sp σ * wt sp x * (G (σ i) (x i) (σ j) (x j) * ∏ k ∈ (univ.erase i).erase j, S (σ k) (x k)) = 0
  intro τ e; by_contra h
  --> τ : Perm (Fin n);  e : τ ≠ σ ∧ τ ≠ σ * swap i j
  --> h : ¬wt sp σ * wt sp τ * (G (σ i) (τ i) (σ j) (τ j) * ∏ k ∈ (univ.erase i).erase j, S (σ k) (τ k)) = 0
  --> ⊢ False
  have a (k) (p : k≠i) (q : k≠j) := nz sp hS h k (by simp [p,q])
  --> a : ∀ (k : Fin n), k ≠ i → k ≠ j → σ k = τ k
  obtain ⟨k,b⟩ := σ.surjective (τ i)
  --> k : Fin n;  b : σ k = τ i
  obtain ⟨l,c⟩ := σ.surjective (τ j)
  --> l : Fin n;  c : σ l = τ j
  have := τ.injective (a₁:=k) (a₂:=i); have := τ.injective (a₁:=l) (a₂:=j); have := τ.injective (a₁:=i) (a₂:=j)
  --> this✝¹ : τ k = τ i → k = i;  this✝ : τ l = τ j → l = j;  this : τ i = τ j → i = j
  by_cases q : k=i
  --> q : k = i
  · exact e.1 (Equiv.ext fun m => by clear hS w h z e; /-> e : i ≠ j;  m : Fin n  ⊢ τ m = σ m -/ grind)
  --> q : ¬k = i
  · exact e.2 (Equiv.ext fun m => by clear hS w h z e; simp only [Perm.mul_apply]; /-> e : i ≠ j;  m : Fin n  ⊢ τ m = σ ((swap i j) m) -/ grind)
end
lemma slater0 {n : ℕ} (φ : Fin (n+2) → Space → ℝ) (s : ∀ a, Sm (φ a)) (v : Space → ℝ) (S U : Fin (n+2) → Fin (n+2) → ℝ) (T : Fin 3 → Fin (n+2) → Fin (n+2) → ℝ) (G : Fin (n+2) → Fin (n+2) → Fin (n+2) → Fin (n+2) → ℝ)
    (o : ∀ a b : Fin (n+2), (a.val<17 ↔ b.val<17) → S a b = if a=b then 1 else 0)
    (hS : ∀ a b, HI (fun x => φ a x*φ b x) (S a b)) (hU : ∀ a b, HI (fun x => v x*(φ a x*φ b x)) (U a b)) (hT : ∀ k a b, HI (fun x => pd k (φ a) x*pd k (φ b) x) (T k a b))
    (hG : ∀ a b c d, HI (fun x : Space × Space => 1/‖x.1-x.2‖*(φ a x.1*φ b x.1*(φ c x.2*φ d x.2))) (G a b c d)) :
    ∃ (ψ : Cf (n+2) → ℝ) (w : ℝ), 0<w ∧ Sm ψ ∧ Pauli 17 ψ ∧ HI (fun x => ψ x^2) w ∧
    HI (fun x => ∑ i, ∑ k, fderiv ℝ ψ x (Pi.single i (EuclideanSpace.single k 1))^2/2) (1/2*∑ k, w*∑ a, T k a a) ∧
    HI (fun x => (1/2*∑ i, ∑ j, 1/‖x i-x j‖-∑ i, v (x i))*ψ x^2) (1/2*(w*∑ a, ∑ b, (G a a b b-if (a.val<17 ↔ b.val<17) then G a b b a else 0))-w*∑ a, U a a) := by
  let sp (a : Fin (n+2)) := a.val<17
  obtain ⟨ψ,hψ⟩ : ∃ ψ : Cf (n+2) → ℝ, ψ = fun x => ∑ σ, wt sp σ*∏ k, φ (σ k) (x k) := ⟨_,rfl⟩
  have sm : Sm ψ := hψ ▸ ContDiff.sum fun σ _ => contDiff_const.mul (contDiff_prod fun k _ => ContDiff.comp (s _) (contDiff_apply ℝ _ k))
  have P : Pauli 17 ψ := fun i j e h x => by
    --> i j : Fin (n + 2);  e : i ≠ j;  h : ↑i < 17 ↔ ↑j < 17;  x : Fin (n + 2) → Space
    --> ⊢ ψ (x ∘ ⇑(Equiv.swap i j)) = -ψ x
    simp only [hψ]
    --> ⊢ ∑ σ, wt sp σ * ∏ k, φ (σ k) ((x ∘ ⇑(Equiv.swap i j)) k) = -∑ σ, wt sp σ * ∏ k, φ (σ k) (x k)
    rw [← Equiv.sum_comp (Equiv.mulRight (Equiv.swap i j)), ← sum_neg_distrib]
    --> ⊢ ∑ i_1, wt sp ((Equiv.mulRight (Equiv.swap i j)) i_1) * ∏ k, φ (((Equiv.mulRight (Equiv.swap i j)) i_1) k) ((x ∘ ⇑(Equiv.swap i j)) k) = ∑ x_1, -(wt sp x_1 * ∏ k, φ (x_1 k) (x k))
    refine sum_congr rfl fun σ _ => ?_
    --> σ : Equiv.Perm (Fin (n + 2));  x✝ : σ ∈ univ
    --> ⊢ wt sp ((Equiv.mulRight (Equiv.swap i j)) σ) * ∏ k, φ (((Equiv.mulRight (Equiv.swap i j)) σ) k) ((x ∘ ⇑(Equiv.swap i j)) k) = -(wt sp σ * ∏ k, φ (σ k) (x k))
    rw [← Equiv.prod_comp (Equiv.swap i j)]; /-> ⊢ … * ∏ i_1, φ (… ((Equiv.swap i j) i_1)) ((x ∘ ⇑(Equiv.swap i j)) ((Equiv.swap i j) i_1)) = -(wt sp σ * ∏ k, φ (σ k) (x k)) -/ simp [wt_s sp σ e h]
  have sq' (c : ℝ) (f : Equiv.Perm (Fin (n+2)) → ℝ) : c*(∑ σ, wt sp σ*f σ)^2 = ∑ σ, ∑ τ, wt sp σ*wt sp τ*(c*(f σ*f τ)) := by
    rw [sq, sum_mul_sum]; simp only [mul_sum]; /-> ⊢ ∑ x, ∑ i, c * (wt sp x * f x * (wt sp i * f i)) = ∑ σ, ∑ τ, wt sp σ * wt sp τ * (c * (f σ * f τ)) -/ exact sum_congr rfl fun _ _ => sum_congr rfl fun _ _ => by ring
  have one (v : Space → ℝ) (f : Fin (n+2) → Space → ℝ) (U : Fin (n+2) → Fin (n+2) → ℝ) (h : ∀ a b, HI (fun x => v x*(f a x*f b x)) (U a b)) :
      HI (fun x : Cf (n+2) => ∑ i, v (x i)*(∑ σ, wt sp σ*(f (σ i) (x i)*∏ k ∈ univ.erase i, φ (σ k) (x k)))^2) (NW sp*∑ a, U a a) := by
    refine (HI.sum univ fun i _ => HI.sum univ fun σ _ => HI.sum univ fun τ _ => (HI.one i (fun k => hS ((σ:Equiv.Perm _) k) ((τ:Equiv.Perm _) k)) (h (σ i) (τ i))).cm (wt sp σ*wt sp τ)).cg (fun x => ?_) ?_
    --> x : Cf (n + 2)
    --> ⊢ … = ∑ i, ∑ i_1, ∑ i_2, wt sp i_1 * wt sp i_2 * (v (x i) * (f (i_1 i) (x i) * f (i_2 i) (x i)) * ∏ k ∈ univ.erase i, φ (i_1 k) (x k) * φ (i_2 k) (x k))
    · simp only [sq', prod_mul_distrib]; /-> ⊢ ∑ x_1, ∑ σ, ∑ τ, wt sp σ * wt sp τ * (v (x x_1) * ((f (σ x_1) (x x_1) * ∏ k ∈ univ.erase x_1, φ (σ k) (x k)) * (f (τ x_1) (x x_1) * ∏ k ∈ univ.erase x_1, φ (τ k) (x k)))) = ∑ x_1, ∑ x_2, ∑ x_3, wt sp x_2 * wt sp x_3 * (v (x x_1) * (f (x_2 x_1) (x x_1) * f (x_3 x_1) (x x_1)) * ((∏ x_4 ∈ univ.erase x_1, φ (x_2 x_4) (x x_4)) * ∏ x_4 ∈ univ.erase x_1, φ (x_3 x_4) (x x_4))) -/ exact sum_congr rfl fun _ _ => sum_congr rfl fun _ _ => sum_congr rfl fun _ _ => by ring
    --> ⊢ NW sp * ∑ a, U a a = ∑ i, ∑ i_1, ∑ i_2, wt sp i_1 * wt sp i_2 * (U (i_1 i) (i_2 i) * ∏ k ∈ univ.erase i, S (i_1 k) (i_2 k))
    · simp only [sc1 sp o]; rw [sum_comm, NW, sum_mul]; refine sum_congr rfl fun σ _ => ?_
      --> σ : Equiv.Perm (Fin (n + 2));  x✝ : σ ∈ univ
      --> ⊢ wt sp σ ^ 2 * ∑ a, U a a = ∑ x, wt sp σ ^ 2 * U (σ x) (σ x)
      rw [← mul_sum, Equiv.sum_comp σ fun a => U a a]
  have e1 (x : Cf (n+2)) (i) : ∑ σ, wt sp σ*(φ (σ i) (x i)*∏ k ∈ univ.erase i, φ (σ k) (x k)) = ψ x := by
    simp only [hψ]; /-> ⊢ ∑ σ, wt sp σ * (φ (σ i) (x i) * ∏ k ∈ univ.erase i, φ (σ k) (x k)) = ∑ σ, wt sp σ * ∏ k, φ (σ k) (x k) -/ exact sum_congr rfl fun σ _ => by rw [← mul_prod_erase _ _ (mem_univ i)]
  have e2 (x : Cf (n+2)) (i k) : fderiv ℝ ψ x (Pi.single i (EuclideanSpace.single k 1)) = ∑ σ, wt sp σ*(pd k (φ (σ i)) (x i)*∏ k ∈ univ.erase i, φ (σ k) (x k)) := by
    have := HasFDerivAt.fun_sum (u:=univ) fun σ _ => (HasFDerivAt.finsetProd (u:=univ) fun k _ => ((s ((σ:Equiv.Perm _) k)).d (x k)).comp x (hasFDerivAt_apply (𝕜:=ℝ) k x)).const_mul (wt sp σ)
    --> this : HasFDerivAt (fun y => ∑ i, wt sp i * ∏ i_1, (φ (i i_1) ∘ fun f => f i_1) y) (∑ i, wt sp i • ∑ i_1, (∏ j ∈ univ.erase i_1, (φ (i j) ∘ fun f => f j) x) • fderiv ℝ (φ (i i_1)) (x i_1) ∘SL ContinuousLinearMap.proj i_1) x
    simp only [Function.comp] at this
    --> this : HasFDerivAt (fun y => ∑ x, wt sp x * ∏ x_1, φ (x x_1) (y x_1)) (∑ x_1, wt sp x_1 • ∑ x_2, (∏ x_3 ∈ univ.erase x_2, φ (x_1 x_3) (x x_3)) • fderiv ℝ (φ (x_1 x_2)) (x x_2) ∘SL ContinuousLinearMap.proj x_2) x
    rw [hψ, this.fderiv, ContinuousLinearMap.sum_apply]; refine sum_congr rfl fun σ _ => ?_
    --> σ : Equiv.Perm (Fin (n + 2));  x✝ : σ ∈ univ
    --> ⊢ (wt sp σ • ∑ x_1, (∏ x_2 ∈ univ.erase x_1, φ (σ x_2) (x x_2)) • fderiv ℝ (φ (σ x_1)) (x x_1) ∘SL ContinuousLinearMap.proj x_1) … = …
    rw [ContinuousLinearMap.smul_apply, ContinuousLinearMap.sum_apply, Fintype.sum_eq_single i (by simp +contextual)]; /-> ⊢ wt sp σ • ((∏ x_1 ∈ univ.erase i, φ (σ x_1) (x x_1)) • fderiv ℝ (φ (σ i)) (x i) ∘SL ContinuousLinearMap.proj i) … = … -/ simp [pd, mul_comm]
  have N := (one (fun _ => 1) φ S (by simpa using hS)).cm (1/(n+2))
  --> N : HI (fun x => 1 / (↑n + 2) * ∑ i, 1 * (∑ σ, wt sp σ * (φ (σ i) (x i) * ∏ k ∈ univ.erase i, φ (σ k) (x k))) ^ 2) (1 / (↑n + 2) * (NW sp * ∑ a, S a a))
  have W := one v φ U hU
  --> W : HI (fun x => ∑ i, v (x i) * (∑ σ, wt sp σ * (φ (σ i) (x i) * ∏ k ∈ univ.erase i, φ (σ k) (x k))) ^ 2) (NW sp * ∑ a, U a a)
  have K := (HI.sum univ fun k _ => one (fun _ => 1) (fun a => pd k (φ a)) (T k) (by simpa using hT k)).cm (1/2)
  --> K : HI (fun x => 1 / 2 * ∑ i, ∑ i_1, 1 * (∑ σ, wt sp σ * (pd i (φ (σ i_1)) (x i_1) * ∏ k ∈ univ.erase i_1, φ (σ k) (x k))) ^ 2) (1 / 2 * ∑ i, NW sp * ∑ a, T i a a)
  simp only [e1] at N W; simp only [← e2] at K
  --> N : HI (fun x => 1 / (↑n + 2) * ∑ x_1, 1 * ψ x ^ 2) (1 / (↑n + 2) * (NW sp * ∑ a, S a a))
  --> W : HI (fun x => ∑ x_1, v (x x_1) * ψ x ^ 2) (NW sp * ∑ a, U a a)
  --> K : HI (fun x => 1 / 2 * ∑ x_1, ∑ x_2, 1 * (fderiv ℝ ψ x) (Pi.single x_2 (EuclideanSpace.single x_1 1)) ^ 2) (1 / 2 * ∑ i, NW sp * ∑ a, T i a a)
  let J (a b) := G a a b b-if sp a ↔ sp b then G a b b a else 0
  have two (i j) : HI (fun x : Cf (n+2) => 1/‖x i-x j‖*ψ x^2) (∑ σ, wt sp σ^2*J (σ i) (σ j)) := by
    by_cases e : j=i
    --> e : j = i
    · simpa [e, J] using HI.zero
    --> e : ¬j = i
    refine (HI.sum univ fun σ _ => HI.sum univ fun τ _ => (HI.two (n:=n) i j e (fun k => hS ((σ:Equiv.Perm _) k) ((τ:Equiv.Perm _) k)) (hG (σ i) (τ i) (σ j) (τ j))).cm (wt sp σ*wt sp τ)).cg (fun x => ?_) (sum_congr rfl fun σ _ => (sc2 sp o G i j σ (Ne.symm e)).symm)
    --> x : Cf (n + 2)
    --> ⊢ 1 / ‖x i - x j‖ * ψ x ^ 2 = ∑ i_1, ∑ i_2, wt sp i_1 * wt sp i_2 * (1 / ‖(x i, x j).1 - (x i, x j).2‖ * (φ (i_1 i) (x i, x j).1 * φ (i_2 i) (x i, x j).1 * (φ (i_1 j) (x i, x j).2 * φ (i_2 j) (x i, x j).2)) * ∏ k ∈ (univ.erase i).erase j, φ (i_1 k) (x k) * φ (i_2 k) (x k))
    rw [← e1 x i, sq']; refine sum_congr rfl fun _ _ => sum_congr rfl fun _ _ => ?_
    --> x✝³ : Equiv.Perm (Fin (n + 2));  x✝² : x✝³ ∈ univ;  x✝¹ : Equiv.Perm (Fin (n + 2));  x✝ : x✝¹ ∈ univ
    --> ⊢ wt sp x✝³ * wt sp x✝¹ * (1 / ‖x i - x j‖ * ((φ (x✝³ i) (x i) * ∏ k ∈ univ.erase i, φ (x✝³ k) (x k)) * (φ (x✝¹ i) (x i) * ∏ k ∈ univ.erase i, φ (x✝¹ k) (x k)))) = wt sp x✝³ * wt sp x✝¹ * (1 / ‖(x i, x j).1 - (x i, x j).2‖ * (φ (x✝³ i) (x i, x j).1 * φ (x✝¹ i) (x i, x j).1 * (φ (x✝³ j) (x i, x j).2 * φ (x✝¹ j) (x i, x j).2)) * ∏ k ∈ (univ.erase i).erase j, φ (x✝³ k) (x k) * φ (x✝¹ k) (x k))
    simp only [← mul_prod_erase _ _ (mem_erase.2 ⟨e,mem_univ j⟩), prod_mul_distrib]; ring
  have R := (HI.sum univ fun i _ => HI.sum univ fun j _ => two i j).cg (w:=NW sp*∑ a, ∑ b, J a b) (fun _ => rfl) (by
    --> ⊢ NW sp * ∑ a, ∑ b, J a b = ∑ i, ∑ i_1, ∑ σ, wt sp σ ^ 2 * J (σ i) (σ i_1)
    symm; rw [sum_congr rfl fun _ _ => sum_comm, sum_comm, NW, sum_mul]; refine sum_congr rfl fun σ _ => ?_
    --> σ : Equiv.Perm (Fin (n + 2));  x✝ : σ ∈ univ
    --> ⊢ ∑ x, ∑ x_1, wt sp σ ^ 2 * J (σ x) (σ x_1) = wt sp σ ^ 2 * ∑ a, ∑ b, J a b
    simp only [← mul_sum, Equiv.sum_comp σ (J _), Equiv.sum_comp σ fun a => ∑ b, J a b])
  --> R : HI (fun x => ∑ i, ∑ i_1, 1 / ‖x i - x i_1‖ * ψ x ^ 2) (NW sp * ∑ a, ∑ b, J a b)
  exact ⟨ψ, NW sp, NW_p sp, sm, P, N.cg (fun x => by simp; field_simp) (by simp [o _ _ Iff.rfl]; field_simp), K.cg (fun x => by rw [sum_comm]; simp only [one_mul, ← sum_div]; ring) rfl, ((R.cm (1/2)).sub W).cg (fun x => by simp only [← sum_mul]; ring) rfl⟩
lemma slater (φ : Fin 34 → Space → ℝ) (s : ∀ a, Sm (φ a)) (v : Space → ℝ) (S U : Fin 34 → Fin 34 → ℝ) (T : Fin 3 → Fin 34 → Fin 34 → ℝ) (G : Fin 34 → Fin 34 → Fin 34 → Fin 34 → ℝ)
    (o : ∀ a b : Fin 34, (a.val<17 ↔ b.val<17) → S a b = if a=b then 1 else 0)
    (hS : ∀ a b, HI (fun x => φ a x*φ b x) (S a b)) (hU : ∀ a b, HI (fun x => v x*(φ a x*φ b x)) (U a b)) (hT : ∀ k a b, HI (fun x => pd k (φ a) x*pd k (φ b) x) (T k a b))
    (hG : ∀ a b c d, HI (fun x : Space × Space => 1/‖x.1-x.2‖*(φ a x.1*φ b x.1*(φ c x.2*φ d x.2))) (G a b c d)) {E}
    (L : Lb (fun x => 1/2*∑ i, ∑ j, 1/‖x i-x j‖-∑ i, v (x i)) E) :
    E ≤ ∑ a, ((∑ k, T k a a)/2-U a a)+1/2*∑ a, ∑ b, (G a a b b-if (a.val<17 ↔ b.val<17) then G a b b a else 0) := by
  obtain ⟨ψ,w,p,sm,P,N,K,W⟩ := slater0 (n:=32) φ s v S U T G o hS hU hT hG
  --> ψ : Cf (32 + 2) → ℝ;  w : ℝ;  p : 0 < w;  sm : Sm ψ;  P : Pauli 17 ψ;  N : HI (fun x => ψ x ^ 2) w
  --> K : HI (fun x => ∑ i, ∑ k, (fderiv ℝ ψ x) (Pi.single i (EuclideanSpace.single k 1)) ^ 2 / 2) (1 / 2 * ∑ k, w * ∑ a, T k a a)
  --> W : HI (fun x => (1 / 2 * ∑ i, ∑ j, 1 / ‖x i - x j‖ - ∑ i, v (x i)) * ψ x ^ 2) (1 / 2 * (w * ∑ a, ∑ b, (G a a b b - if ↑a < 17 ↔ ↑b < 17 then G a b b a else 0)) - w * ∑ a, U a a)
  have := L.ext sm P N K W
  --> this : E * w ≤ 1 / 2 * ∑ k, w * ∑ a, T k a a + (1 / 2 * (w * ∑ a, ∑ b, (G a a b b - if ↑a < 17 ↔ ↑b < 17 then G a b b a else 0)) - w * ∑ a, U a a)
  rw [← mul_sum, sum_comm] at this
  --> this : E * w ≤ 1 / 2 * (w * ∑ y, ∑ x, T x y y) + …
  rw [sum_sub_distrib, ← sum_div]
  --> ⊢ E ≤ (∑ i, ∑ k, T k i i) / 2 - ∑ x, U x x + …
  apply le_of_mul_le_mul_right _ p; /-> ⊢ E * w ≤ (… + …) * w -/ linarith
def bf (a : ℕ) := ga (al a) (Xc a)
lemma xd_e (a b) : xd a b = ‖Xc a-Xc b‖^2 := by simp [xd, nsq, sum_range, Xc]
def ct (c d : ℕ → ℝ) (M : ℕ → ℕ → ℝ) := ∑ a ∈ range 101, ∑ b ∈ range 101, c a*d b*M a b
lemma ct_s (c d) : ct c d OV = ct d c OV := by
  rw [ct, sum_comm]; unfold ct; congr! 2; simp only [OV, ov, xd_e]; rw [norm_sub_rev]; /-> x✝¹ : ℕ;  a✝¹ : x✝¹ ∈ range 101;  x✝ : ℕ;  a✝ : x✝ ∈ range 101  ⊢ c x✝ * d x✝¹ * (√(π / (al x✝ + al x✝¹)) ^ 3 * rexp (-(al x✝ * al x✝¹ / (al x✝ + al x✝¹)) * ‖Xc x✝¹ - Xc x✝‖ ^ 2)) = d x✝¹ * c x✝ * (√(π / (al x✝¹ + al x✝)) ^ 3 * rexp (-(al x✝¹ * al x✝ / (al x✝¹ + al x✝)) * ‖Xc x✝¹ - Xc x✝‖ ^ 2)) -/ ring_nf
lemma gso (p : ∀ i<17, 0<NN i) (i j) (hi : i<17) (hj : j<17) : ct (CC i) (CC j) OV = if i=j then 1 else 0 := by
  have N (i) : NN i = ct (GS i i) (GS i i) OV := by simp only [NN, ct, mul_right_comm]
  have R (n i) (h : n < i) (c) : ct c (GS (n+1) i) OV = ct c (GS n i) OV-ct (GS n n) (GS n i) OV/NN n*ct c (GS n n) OV := by
    have e (a : ℕ) : GS (n+1) i a = GS n i a-ct (GS n n) (GS n i) OV/NN n*GS n n a := by
      rw [GS, if_neg (by omega), if_neg (by omega)]; /-> ⊢ GS (n + 1 - 1) i a - ((∑ b ∈ range 101, ∑ c ∈ range 101, GS (n + 1 - 1) (n + 1 - 1) b * OV b c * GS (n + 1 - 1) i c) / ∑ b ∈ range 101, ∑ c ∈ range 101, GS (n + 1 - 1) (n + 1 - 1) b * OV b c * GS (n + 1 - 1) (n + 1 - 1) c) * GS (n + 1 - 1) (n + 1 - 1) a = … -/ simp only [Nat.add_sub_cancel, NN, ct, mul_right_comm _ (OV _ _)]
    generalize ct (GS n n) (GS n i) OV/NN n = t at *
    --> t : ℝ;  e : ∀ (a : ℕ), GS (n + 1) i a = GS n i a - t * GS n n a
    --> ⊢ ct c (GS (n + 1) i) OV = ct c (GS n i) OV - t * ct c (GS n n) OV
    simp only [ct, e, mul_sum, ← sum_sub_distrib]; congr! 2; /-> a✝¹ : x✝¹ ∈ range 101;  a✝ : x✝ ∈ range 101  ⊢ c x✝¹ * (GS n i x✝ - t * GS n n x✝) * OV x✝¹ x✝ = c x✝¹ * GS n i x✝ * OV x✝¹ x✝ - t * (c x✝¹ * GS n n x✝ * OV x✝¹ x✝) -/ ring
  have O (n) : n<17 → ∀ k<n, ∀ i, n ≤ i → ct (GS k k) (GS n i) OV=0 := by
    induction n with
    --> ⊢ 0 < 17 → ∀ k < 0, ∀ (i : ℕ), 0 ≤ i → ct (GS k k) (GS 0 i) OV = 0
    | zero => simp
    | succ n ih =>
      --> ih : n < 17 → ∀ k < n, ∀ (i : ℕ), n ≤ i → ct (GS k k) (GS n i) OV = 0
      --> ⊢ n + 1 < 17 → ∀ k < n + 1, ∀ (i : ℕ), n + 1 ≤ i → ct (GS k k) (GS (n + 1) i) OV = 0
      intro h k a i b; rw [R n i b]
      --> hi : i✝ < 17;  h : n + 1 < 17;  k : ℕ;  a : k < n + 1;  b : n + 1 ≤ i
      --> ⊢ ct (GS k k) (GS n i) OV - ct (GS n n) (GS n i) OV / NN n * ct (GS k k) (GS n n) OV = 0
      by_cases e : k=n
      --> e : k = n
      · simp [e, ← N, (p n (by omega)).ne']
      --> e : ¬k = n
      · rw [ih (by omega) k (by omega) i (by omega), ih (by omega) k (by omega) n le_rfl]; /-> ⊢ 0 - ct (GS n n) (GS n i) OV / NN n * 0 = 0 -/ simp
  have : ct (CC i) (CC j) OV = ct (GS i i) (GS j j) OV/(√(NN i)*√(NN j)) := by simp only [ct, CC, sum_div]; congr! 2; /-> a✝¹ : x✝¹ ∈ range 101;  a✝ : x✝ ∈ range 101  ⊢ GS i i x✝¹ / √(NN i) * (GS j j x✝ / √(NN j)) * OV x✝¹ x✝ = GS i i x✝¹ * GS j j x✝ * OV x✝¹ x✝ / (√(NN i) * √(NN j)) -/ ring
  rw [this]; rcases lt_trichotomy i j with h|rfl|h
  --> h : i < j  ⊢ ct (GS i i) (GS j j) OV / (√(NN i) * √(NN j)) = if i = j then 1 else 0
  · simp [O j hj i h j, h.ne]
  --> hj : i < 17;  this : ct (CC i) (CC i) OV = ct (GS i i) (GS i i) OV / (√(NN i) * √(NN i))
  --> ⊢ ct (GS i i) (GS i i) OV / (√(NN i) * √(NN i)) = if i = i then 1 else 0
  · simp [← N, mul_self_sqrt (p i hi).le, (p i hi).ne']
  --> h : j < i  ⊢ ct (GS i i) (GS j j) OV / (√(NN i) * √(NN j)) = if i = j then 1 else 0
  · rw [ct_s]; /-> ⊢ ct (GS j j) (GS i i) OV / (√(NN i) * √(NN j)) = if i = j then 1 else 0 -/ simp [O i hi j h i, h.ne']
lemma HI.ct {α : Type} [MeasureSpace α] (c d : ℕ → ℝ) {v : α → ℝ} {f : ℕ → α → ℝ} {M : ℕ → ℕ → ℝ} (h : ∀ a<101, ∀ b<101, HI (fun x => v x*(f a x*f b x)) (M a b)) :
    HI (fun x => v x*((∑ a ∈ range 101, c a*f a x)*∑ a ∈ range 101, d a*f a x)) (ct c d M) :=
  (HI.sum _ fun a p => HI.sum _ fun b q => (h a (mem_range.1 p) b (mem_range.1 q)).cm (c a*d b)).cg (fun x => by rw [sum_mul_sum]; simp only [mul_sum]; congr! 2; ring) rfl
lemma s34 (f : ℕ → ℝ) : ∑ a : Fin 34, f a = ∑ i ∈ range 17, (f i+f (17+i)) := by rw [← sum_range, sum_add_distrib]; exact sum_range_add f 17 17
lemma symsum (s : Finset ℕ) (f g : ℕ → ℕ → ℝ) (h : ∀ a b, g a b = f a b+f b a) :
    (∑ a ∈ s, ∑ b ∈ s, if a < b then 0 else wg a b*g a b) = ∑ a ∈ s, ∑ b ∈ s, f a b := by
  have e (a b : ℕ) : (if a < b then 0 else wg a b*g a b) = (if a < b then 0 else wg a b)*f a b+(if a < b then 0 else wg a b)*f b a := by
    rw [h]; /-> ⊢ (if a < b then 0 else wg a b * (f a b + f b a)) = … -/ split_ifs <;> ring
  simp only [e, sum_add_distrib]
  --> ⊢ ∑ x ∈ s, ∑ x_1 ∈ s, (if x < x_1 then 0 else wg x x_1) * f x x_1 + ∑ x ∈ s, ∑ x_1 ∈ s, (if x < x_1 then 0 else wg x x_1) * f x_1 x = ∑ a ∈ s, ∑ b ∈ s, f a b
  rw [sum_comm (f:=fun a b => (if a < b then 0 else wg a b)*f b a)]
  --> ⊢ … + ∑ y ∈ s, ∑ x ∈ s, (if x < y then 0 else wg x y) * f y x = ∑ a ∈ s, ∑ b ∈ s, f a b
  simp only [← sum_add_distrib]
  --> ⊢ ∑ x ∈ s, ∑ x_1 ∈ s, (… + (if x_1 < x then 0 else wg x_1 x) * f x x_1) = ∑ a ∈ s, ∑ b ∈ s, f a b
  refine sum_congr rfl fun a _ => sum_congr rfl fun b _ => ?_
  --> a : ℕ;  x✝¹ : a ∈ s;  b : ℕ;  x✝ : b ∈ s
  --> ⊢ (if a < b then 0 else wg a b) * f a b + (if b < a then 0 else wg b a) * f a b = f a b
  unfold wg; /-> ⊢ (if a < b then 0 else if a = b then 0.5 else 1) * f a b + (if b < a then 0 else if b = a then 0.5 else 1) * f a b = f a b -/ split_ifs <;> first | omega | linarith
lemma symE (s : Finset ℕ) : (∑ a ∈ s, ∑ b ∈ s, if a < b then 0 else wg a b*∑ c ∈ s, ∑ d ∈ s, if c < d then 0 else wg c d*((D4 a b c d+D4 b a c d+D4 a b d c+D4 b a d c)*ERI a b c d)) =
    ∑ a ∈ s, ∑ b ∈ s, ∑ c ∈ s, ∑ d ∈ s, (2*DM a b*DM c d-DM a d*DM c b)*ERI a b c d := by
  have o (a b) : OV a b = OV b a := by simp only [OV, ov, xd_e]; rw [norm_sub_rev]; /-> ⊢ √(π / (al a + al b)) ^ 3 * rexp (-(al a * al b / (al a + al b)) * ‖Xc b - Xc a‖ ^ 2) = √(π / (al b + al a)) ^ 3 * rexp (-(al b * al a / (al b + al a)) * ‖Xc b - Xc a‖ ^ 2) -/ ring_nf
  have p (a b k) : PP a b k = PP b a k := by unfold PP; /-> ⊢ (al a * XX a k + al b * XX b k) / (al a + al b) = (al b * XX b k + al a * XX a k) / (al b + al a) -/ ring
  have u (a b c d) : ERI b a c d = ERI a b c d := by simp only [ERI, o b a, p b a, add_comm (al b) (al a)]
  have v (a b c d) : ERI a b d c = ERI a b c d := by simp only [ERI, o d c, p d c, add_comm (al d) (al c)]
  refine symsum s _ _ fun a b => ?_
  --> a b : ℕ  ⊢ (∑ c ∈ s, …) = … + ∑ c ∈ s, ∑ d ∈ s, (2 * DM b a * DM c d - DM b d * DM c a) * ERI b a c d
  simp only [← sum_add_distrib]
  --> ⊢ … = ∑ x ∈ s, ∑ x_1 ∈ s, ((2 * DM a b * DM x x_1 - DM a x_1 * DM x b) * ERI a b x x_1 + (2 * DM b a * DM x x_1 - DM b x_1 * DM x a) * ERI b a x x_1)
  refine symsum s _ _ fun c d => ?_
  --> c d : ℕ
  --> ⊢ … * ERI a b c d = (2 * DM a b * DM c d - DM a d * DM c b) * ERI a b c d + (2 * DM b a * DM c d - DM b d * DM c a) * ERI b a c d + ((2 * DM a b * DM d c - DM a c * DM d b) * ERI a b d c + (2 * DM b a * DM d c - DM b c * DM d a) * ERI b a d c)
  rw [u a b c d, u a b d c, v a b c d]; unfold D4; /-> ⊢ (2 * DM a b * DM c d - DM a d * DM c b + … + … + …) * ERI a b c d = (2 * DM a b * DM c d - DM a d * DM c b) * ERI a b c d + (2 * DM b a * DM c d - DM b d * DM c a) * ERI a b c d + ((2 * DM a b * DM d c - DM a c * DM d b) * ERI a b c d + (2 * DM b a * DM d c - DM b c * DM d a) * ERI a b c d) -/ ring
lemma upper (F : Facts) {E} (L : Lb V0 E) : E ≤ UU := by
  have ap (a) (p : a<101) (b) (q : b<101) := add_pos (F.f20 a p) (F.f20 b q)
  --> ap : ∀ a < 101, ∀ b < 101, 0 < al a + al b
  let φ (i : ℕ) (x) := ∑ a ∈ range 101, CC i a*bf a x
  have d (k i x) : pd k (φ i) x = ∑ a ∈ range 101, CC i a*pd k (bf a) x := by
    rw [pd, HasFDerivAt.fderiv (f:=φ i) (.fun_sum fun a _ => (Sm.d (u:=bf a) (ga_cd _ _) x).const_mul (CC i a))]; /-> ⊢ (∑ i_1 ∈ range 101, CC i i_1 • fderiv ℝ (bf i_1) x) (EuclideanSpace.single k 1) = … -/ simp [pd]
  let T (k : Fin 3) (a b) := 2*OV a b*(al a*al b/(al a+al b))*(1-2*(al a*al b/(al a+al b))*(XX a k-XX b k)^2)
  let U (a b) := ∑ c ∈ range 5, ZZ c*VV c a b
  let G (i j k l) := ct (CC i) (CC j) fun a b => ct (CC k) (CC l) (ERI a b)
  have := slater (fun a => φ (a.val%17)) (fun _ => ContDiff.sum fun a _ => contDiff_const.mul (ga_cd _ _)) vn (fun a b => ct (CC (a.val%17)) (CC (b.val%17)) OV) (fun a b => ct (CC (a.val%17)) (CC (b.val%17)) U) (fun k a b => ct (CC (a.val%17)) (CC (b.val%17)) (T k)) (fun a b c d => G (a.val%17) (b.val%17) (c.val%17) (d.val%17))
    (fun a b h => (gso F.f21 _ _ (by omega) (by omega)).trans (if_congr (by omega) rfl rfl))
    (fun _ _ => (HI.ct _ _ (v:=fun _ => 1) (f:=bf) fun a p b q => (gov (ap a p b q) _ _).cg (fun _ => one_mul _) (by rw [OV, xd_e])).cg (fun _ => (one_mul _).symm) rfl)
    (fun _ _ => HI.ct _ _ fun a p b q => (HI.sum (range 5) fun c _ => (gv (ap a p b q) (Xc a) (Xc b) (Rc c)).cm (ZZ c)).cg (fun x => by simp only [vn, sum_mul, mul_assoc, bf]) (by simp only [U, VV, OV, xd_e, nsq, sum_range (n:=3), PiLp.sub_apply, cen_a, Rc_a]; /-> x✝¹ x✝ : Fin 34;  a : ℕ;  p : a < 101;  b : ℕ;  q : b < 101  ⊢ ∑ x ∈ range 5, ZZ x * (ov (al a) (al b) (∑ k, ((Xc a).ofLp k - (Xc b).ofLp k) ^ 2) * FF (al a + al b) (∑ i, (PP a b ↑i - RR x ↑i) ^ 2)) = ∑ x ∈ range 5, ZZ x * (ov (al a) (al b) (∑ k, ((Xc a).ofLp k - (Xc b).ofLp k) ^ 2) * FF (al a + al b) (∑ x_1, ((al a * (Xc a).ofLp x_1 + al b * (Xc b).ofLp x_1) / (al a + al b) - RR x ↑x_1) ^ 2)) -/ rfl))
    (fun k _ _ => (HI.ct _ _ (v:=fun _ => 1) (f:=fun a => pd k (bf a)) fun a p b q => (gkin (ap a p b q) (Xc a) (Xc b) k).cg (fun _ => one_mul _) (by simp only [T, OV, xd_e]; rfl)).cg (fun _ => by rw [d, d, one_mul]) rfl)
    (fun i j k l => (HI.ct _ _ (v:=fun x : Space × Space => 1/‖x.1-x.2‖*(φ (k.val%17) x.2*φ (l.val%17) x.2)) (f:=fun a x => bf a x.1) fun a p b q =>
      (HI.ct _ _ (v:=fun x : Space × Space => 1/‖x.1-x.2‖*(bf a x.1*bf b x.1)) (f:=fun a x => bf a x.2) fun c r e s => (geri (ap a p b q) (ap c r e s) (Xc a) (Xc b) (Xc c) (Xc e)).cg (fun _ => mul_assoc ..) (by simp only [ERI, OV, xd_e, nsq, sum_range (n:=3), PiLp.sub_apply, cen_a]; rfl)).cg (fun x => by simp only [φ]; ring) rfl).cg (fun x => by simp only [φ]; ring) rfl) L
  --> this : E ≤ ∑ a, ((∑ k, ct (CC (↑a % 17)) (CC (↑a % 17)) (T k)) / 2 - ct (CC (↑a % 17)) (CC (↑a % 17)) U) + 1 / 2 * ∑ a, ∑ b, (G (↑a % 17) (↑a % 17) (↑b % 17) (↑b % 17) - if ↑a < 17 ↔ ↑b < 17 then G (↑a % 17) (↑b % 17) (↑b % 17) (↑a % 17) else 0)
  refine this.trans (le_trans (le_of_eq (congrArg₂ _ ?_ ?_)) F.f22)
  --> ⊢ ∑ a, ((∑ k, ct (CC (↑a % 17)) (CC (↑a % 17)) (T k)) / 2 - ct (CC (↑a % 17)) (CC (↑a % 17)) U) = 2 * ∑ a ∈ range 101, ∑ b ∈ range 101, DM a b * (TT a b - ∑ c ∈ range 5, ZZ c * VV c a b)
  · have e (i) : (∑ k, ct (CC i) (CC i) (T k))/2-ct (CC i) (CC i) U = ct (CC i) (CC i) fun a b => TT a b-U a b := by
      simp only [Fin.sum_univ_three, ct, ← sum_add_distrib, sum_div, ← sum_sub_distrib]
      --> ⊢ ∑ x ∈ range 101, ∑ x_1 ∈ range 101, ((CC i x * CC i x_1 * T 0 x x_1 + CC i x * CC i x_1 * T 1 x x_1 + CC i x * CC i x_1 * T 2 x x_1) / 2 - CC i x * CC i x_1 * U x x_1) = ∑ x ∈ range 101, ∑ x_1 ∈ range 101, CC i x * CC i x_1 * (TT x x_1 - U x x_1)
      refine sum_congr rfl fun a _ => sum_congr rfl fun b _ => ?_
      --> a : ℕ;  x✝¹ : a ∈ range 101;  b : ℕ;  x✝ : b ∈ range 101
      --> ⊢ (CC i a * CC i b * T 0 a b + CC i a * CC i b * T 1 a b + CC i a * CC i b * T 2 a b) / 2 - CC i a * CC i b * U a b = CC i a * CC i b * (TT a b - U a b)
      simp [T, TT, xd, sum_range_succ]; ring
    simp only [e]
    --> ⊢ (∑ x, ct (CC (↑x % 17)) (CC (↑x % 17)) fun a b => TT a b - U a b) = …
    rw [s34 fun i => ct (CC (i%17)) (CC (i%17)) fun a b => TT a b-U a b]
    --> ⊢ ∑ i ∈ range 17, ((ct (CC (i % 17)) (CC (i % 17)) fun a b => TT a b - U a b) + ct (CC ((17 + i) % 17)) (CC ((17 + i) % 17)) fun a b => TT a b - U a b) = …
    simp +contextual only [Nat.add_mod_left, ← two_mul, ← mul_sum, Nat.mod_eq_of_lt, mem_range]
    --> ⊢ (2 * ∑ i ∈ range 17, ct (CC (i % 17)) (CC (i % 17)) fun a b => TT a b - U a b) = …
    simp only [ct, DM, sum_mul, U, sum_comm (s:=range 17) (t:=range 101)]
    --> ⊢ 2 * ∑ x ∈ range 101, ∑ y ∈ range 101, ∑ x_1 ∈ range 17, CC (x_1 % 17) x * CC (x_1 % 17) y * (TT x y - ∑ c ∈ range 5, ZZ c * VV c x y) = 2 * ∑ x ∈ range 101, ∑ b ∈ range 101, ∑ i ∈ range 17, CC i x * CC i b * (TT x b - ∑ c ∈ range 5, ZZ c * VV c x b)
    refine congrArg _ (sum_congr rfl fun _ _ => sum_congr rfl fun _ _ => sum_congr rfl fun i h => ?_)
    --> x✝³ : ℕ;  x✝² : x✝³ ∈ range 101;  x✝¹ : ℕ;  x✝ : x✝¹ ∈ range 101;  i : ℕ;  h : i ∈ range 17
    --> ⊢ CC (i % 17) x✝³ * CC (i % 17) x✝¹ * (TT x✝³ x✝¹ - ∑ c ∈ range 5, ZZ c * VV c x✝³ x✝¹) = CC i x✝³ * CC i x✝¹ * (TT x✝³ x✝¹ - ∑ c ∈ range 5, ZZ c * VV c x✝³ x✝¹)
    rw [Nat.mod_eq_of_lt (mem_range.1 h)]
  --> ⊢ 1 / 2 * ∑ a, ∑ b, (G (↑a % 17) (↑a % 17) (↑b % 17) (↑b % 17) - if ↑a < 17 ↔ ↑b < 17 then G (↑a % 17) (↑b % 17) (↑b % 17) (↑a % 17) else 0) = ∑ a ∈ range 101, ∑ b ∈ range 101, if a < b then 0 else wg a b * ∑ c ∈ range 101, ∑ d ∈ range 101, if c < d then 0 else wg c d * ((D4 a b c d + D4 b a c d + D4 a b d c + D4 b a d c) * ERI a b c d)
  rw [symE]
  --> ⊢ … = ∑ a ∈ range 101, ∑ b ∈ range 101, ∑ c ∈ range 101, ∑ d ∈ range 101, (2 * DM a b * DM c d - DM a d * DM c b) * ERI a b c d
  trans ∑ i ∈ range 17, ∑ j ∈ range 17, (2*G i i j j-G i j j i)
  --> ⊢ … = ∑ i ∈ range 17, ∑ j ∈ range 17, (2 * G i i j j - G i j j i)
  · clear this; clear_value G
    let J (a b : ℕ) := G (a%17) (a%17) (b%17) (b%17)-if (a<17 ↔ b<17) then G (a%17) (b%17) (b%17) (a%17) else 0
    change _*∑ a : Fin 34, ∑ b : Fin 34, J a b = _
    --> ⊢ 1 / 2 * ∑ a, ∑ b, J ↑a ↑b = ∑ i ∈ range 17, ∑ j ∈ range 17, (2 * G i i j j - G i j j i)
    rw [s34 fun a => ∑ b : Fin 34, J a b]; simp only [s34 (J _), ← sum_add_distrib, mul_sum]
    --> ⊢ ∑ x ∈ range 17, ∑ i ∈ range 17, 1 / 2 * (J x i + J x (17 + i) + (J (17 + x) i + J (17 + x) (17 + i))) = …
    refine sum_congr rfl fun a p => sum_congr rfl fun b q => ?_
    --> a : ℕ;  p : a ∈ range 17;  b : ℕ;  q : b ∈ range 17
    --> ⊢ 1 / 2 * (J a b + J a (17 + b) + (J (17 + a) b + J (17 + a) (17 + b))) = 2 * G a a b b - G a b b a
    rw [mem_range] at p q; simp [J, p, q, Nat.mod_eq_of_lt]; /-> p : a < 17;  q : b < 17  ⊢ 2⁻¹ * (G a a b b - G a b b a + G a a b b + (G a a b b + (G a a b b - G a b b a))) = 2 * G a a b b - G a b b a -/ ring
  --> ⊢ ∑ i ∈ range 17, ∑ j ∈ range 17, (2 * G i i j j - G i j j i) = …
  simp only [G, ct, mul_sum, ← sum_sub_distrib]
  --> ⊢ ∑ x ∈ range 17, ∑ x_1 ∈ range 17, ∑ x_2 ∈ range 101, ∑ x_3 ∈ range 101, ∑ x_4 ∈ range 101, ∑ x_5 ∈ range 101, (2 * (CC x x_2 * CC x x_3 * (CC x_1 x_4 * CC x_1 x_5 * ERI x_2 x_3 x_4 x_5)) - CC x x_2 * CC x_1 x_3 * (CC x_1 x_4 * CC x x_5 * ERI x_2 x_3 x_4 x_5)) = …
  simp only [sum_comm (s:=range 17) (t:=range 101)]
  --> ⊢ ∑ x ∈ range 101, ∑ x_1 ∈ range 101, ∑ x_2 ∈ range 101, ∑ y ∈ range 101, ∑ x_3 ∈ range 17, ∑ x_4 ∈ range 17, (2 * (CC x_3 x * CC x_3 x_1 * (CC x_4 x_2 * CC x_4 y * ERI x x_1 x_2 y)) - CC x_3 x * CC x_4 x_1 * (CC x_4 x_2 * CC x_3 y * ERI x x_1 x_2 y)) = …
  iterate 4 refine sum_congr rfl fun _ _ => ?_
  --> x✝⁷ : ℕ;  x✝⁶ : x✝⁷ ∈ range 101;  x✝⁵ : ℕ;  x✝⁴ : x✝⁵ ∈ range 101;  x✝³ : ℕ;  x✝² : x✝³ ∈ range 101
  --> x✝¹ : ℕ;  x✝ : x✝¹ ∈ range 101
  --> ⊢ ∑ x ∈ range 17, ∑ x_1 ∈ range 17, (2 * (CC x x✝⁷ * CC x x✝⁵ * (CC x_1 x✝³ * CC x_1 x✝¹ * ERI x✝⁷ x✝⁵ x✝³ x✝¹)) - CC x x✝⁷ * CC x_1 x✝⁵ * (CC x_1 x✝³ * CC x x✝¹ * ERI x✝⁷ x✝⁵ x✝³ x✝¹)) = (2 * DM x✝⁷ x✝⁵ * DM x✝³ x✝¹ - DM x✝⁷ x✝¹ * DM x✝³ x✝⁵) * ERI x✝⁷ x✝⁵ x✝³ x✝¹
  rw [mul_assoc]; simp only [DM, sum_mul_sum]; simp only [mul_sum, ← sum_sub_distrib, sum_mul]
  --> ⊢ … = ∑ x ∈ range 17, ∑ i ∈ range 17, (2 * (CC x x✝⁷ * CC x x✝⁵ * (CC i x✝³ * CC i x✝¹)) - CC x x✝⁷ * CC x x✝¹ * (CC i x✝³ * CC i x✝⁵)) * ERI x✝⁷ x✝⁵ x✝³ x✝¹
  iterate 2 refine sum_congr rfl fun _ _ => ?_
  --> x✝¹⁰ : x✝¹¹ ∈ range 101;  x✝⁸ : x✝⁹ ∈ range 101;  x✝² : x✝³ ∈ range 17;  x✝ : x✝¹ ∈ range 17
  --> ⊢ 2 * (CC x✝³ x✝¹¹ * CC x✝³ x✝⁹ * (CC x✝¹ x✝⁷ * CC x✝¹ x✝⁵ * ERI x✝¹¹ x✝⁹ x✝⁷ x✝⁵)) - CC x✝³ x✝¹¹ * CC x✝¹ x✝⁹ * (CC x✝¹ x✝⁷ * CC x✝³ x✝⁵ * ERI x✝¹¹ x✝⁹ x✝⁷ x✝⁵) = (2 * (CC x✝³ x✝¹¹ * CC x✝³ x✝⁹ * (CC x✝¹ x✝⁷ * CC x✝¹ x✝⁵)) - CC x✝³ x✝¹¹ * CC x✝³ x✝⁵ * (CC x✝¹ x✝⁷ * CC x✝¹ x✝⁹)) * ERI x✝¹¹ x✝⁹ x✝⁷ x✝⁵
  ring
lemma DD_i {r : ℝ} (h : 0 ≤ r) : DD r = ∫ m in (0:ℝ)..0.053, (1-exp (-r*m)) := by
  rcases h.eq_or_lt with rfl|h
  --> h : 0 ≤ 0  ⊢ DD 0 = ∫ (m : ℝ) in 0..53e-3, 1 - rexp (-0 * m)
  · simp [DD]
  --> h : 0 < r
  rw [DD, if_neg h.not_ge, intervalIntegral.integral_sub cii cii, intervalIntegral.integral_comp_mul_left exp (by linarith)]; simp; /-> ⊢ 53e-3 - (1 - rexp (-(53e-3 * r))) / r = 53e-3 + r⁻¹ * (rexp (-(r * 53e-3)) - 1) -/ ring_nf
@[simp] lemma DD0 : DD 0=0 := by simp [DD]
lemma DD_l {a b : ℝ} (h : 0 ≤ a) (k : a ≤ b) : DD a ≤ DD b ∧ DD b-DD a ≤ 0.0014045*(b-a) := by
  rw [DD_i h, DD_i (h.trans k)]; constructor
  --> ⊢ ∫ (m : ℝ) in 0..53e-3, 1 - rexp (-a * m) ≤ ∫ (m : ℝ) in 0..53e-3, 1 - rexp (-b * m)
  · exact intervalIntegral.integral_mono_on (by norm_num) cii cii fun m ⟨p,_⟩ => by gcongr
  --> ⊢ (∫ (m : ℝ) in 0..53e-3, 1 - rexp (-b * m)) - ∫ (m : ℝ) in 0..53e-3, 1 - rexp (-a * m) ≤ 14045e-7 * (b - a)
  rw [← intervalIntegral.integral_sub cii cii]
  --> ⊢ ∫ (x : ℝ) in 0..53e-3, 1 - rexp (-b * x) - (1 - rexp (-a * x)) ≤ 14045e-7 * (b - a)
  refine (intervalIntegral.integral_mono_on (g:=fun m => m*(b-a)) (by norm_num) cii cii fun m ⟨p,_⟩ => ?_).trans (by norm_num)
  --> m : ℝ;  x✝ : m ∈ Set.Icc 0 53e-3;  p : 0 ≤ m;  right✝ : m ≤ 53e-3
  --> ⊢ 1 - rexp (-b * m) - (1 - rexp (-a * m)) ≤ m * (b - a)
  rw [show -b*m = -a*m+-(m*(b-a)) by ring, exp_add]
  --> ⊢ 1 - rexp (-a * m) * rexp (-(m * (b - a))) - (1 - rexp (-a * m)) ≤ m * (b - a)
  nlinarith [mul_le_mul_of_nonneg_left (add_one_le_exp (-(m*(b-a)))) (exp_pos (-a*m)).le, mul_le_mul_of_nonneg_left (exp_le_one_iff.2 (by nlinarith : -a*m ≤ 0)) (mul_nonneg p (sub_nonneg.2 k))]
lemma DD_x (r) : DD r = DD (max r 0) := by rcases le_total r 0 with h|h <;> simp [DD, h]
@[gcongr] lemma DD_m {a b} (h : a ≤ b) : DD a ≤ DD b := by rw [DD_x a, DD_x b]; /-> ⊢ DD (max a 0) ≤ DD (max b 0) -/ exact (DD_l (by simp) (by gcongr)).1
lemma DD_n (r) : 0 ≤ DD r := by rw [DD_x, ← DD0]; /-> ⊢ DD 0 ≤ DD (max r (DD 0)) -/ exact DD_m (by simp)
lemma DD_u (r) : DD r ≤ 0.053 := by
  unfold DD; split_ifs; /-> h✝ : r ≤ 0  ⊢ 0 ≤ 53e-3 -/ norm_num
  --> h✝ : ¬r ≤ 0  ⊢ 53e-3 - (1 - rexp (-53e-3 * r)) / r ≤ 53e-3
  exact sub_le_self _ (div_nonneg (sub_nonneg.2 (exp_le_one_iff.2 (by linarith))) (by linarith))
lemma DD_L (a b) : |DD a-DD b| ≤ 0.0014045*|a-b| := by
  wlog h : b ≤ a
  --> this : ∀ (a b : ℝ), b ≤ a → |DD a - DD b| ≤ 14045e-7 * |a - b|;  h : ¬b ≤ a
  · rw [abs_sub_comm, abs_sub_comm a]; /-> ⊢ |DD b - DD a| ≤ 14045e-7 * |b - a| -/ exact this _ _ (by linarith)
  --> h : b ≤ a
  rw [abs_of_nonneg (sub_nonneg.2 (DD_m h)), DD_x a, DD_x b]
  --> ⊢ DD (max a 0) - DD (max b 0) ≤ 14045e-7 * |a - b|
  refine (DD_l (by simp) (by gcongr)).2.trans ?_; gcongr; /-> ⊢ max a 0 - max b 0 ≤ |a - b| -/ exact le_of_abs_le (abs_max_sub_max_le_abs ..)
@[fun_prop] lemma DD_c : Continuous DD := (LipschitzWith.of_dist_le' DD_L).continuous
lemma ZZ_p (c) : 0<ZZ c := by unfold ZZ; /-> ⊢ 0 < ↑(if c = 0 then 15 else if c = 1 then 16 else 1) -/ split_ifs <;> norm_num
lemma ZZ_s : ∑ c ∈ range 5, ZZ c = 34 := by norm_num [sum_range_succ, ZZ]
lemma dd_e (c e) : dd c e = ‖Rc c-Rc e‖ := by unfold dd; split_ifs with h; simp [h]; /-> h : ¬c = e  ⊢ √(∑ k ∈ range 3, (RR c k - RR e k) ^ 2) = ‖Rc c - Rc e‖ -/ simp [EuclideanSpace.norm_eq, sum_range, Rc_a]
lemma rn_e (c) : rn c = ‖Rc c‖ := by simp [rn, EuclideanSpace.norm_eq, sum_range, Rc_a]
lemma tri (x : Space) (c e) : dd c e-‖x-Rc c‖ ≤ ‖x-Rc e‖ ∧ ‖x-Rc e‖ ≤ dd c e+‖x-Rc c‖ := by
  simp only [dd_e, ← dist_eq_norm]; /-> ⊢ dist (Rc c) (Rc e) - dist x (Rc c) ≤ dist x (Rc e) ∧ dist x (Rc e) ≤ dist (Rc c) (Rc e) + dist x (Rc c) -/ constructor <;> linarith [dist_triangle x (Rc c) (Rc e), dist_triangle_left (Rc c) (Rc e) x]
lemma tr0 (x : Space) (c) : ‖x‖-rn c ≤ ‖x-Rc c‖ ∧ ‖x-Rc c‖ ≤ ‖x‖+rn c := by rw [rn_e]; /-> ⊢ ‖x‖ - ‖Rc c‖ ≤ ‖x - Rc c‖ ∧ ‖x - Rc c‖ ≤ ‖x‖ + ‖Rc c‖ -/ exact ⟨norm_sub_norm_le _ _, norm_sub_le _ _⟩
lemma sle {n} {f g : ℕ → ℝ} (h : ∀ i<n, f i ≤ g i) : ∑ i ∈ range n, f i ≤ ∑ i ∈ range n, g i := sum_le_sum fun i p => h i (mem_range.1 p)
def Sn (x : Space) := ∑ c ∈ range 5, ZZ c*DD ‖x-Rc c‖
def Q (x : Cf 34) := ∑ i, Sn (x i)-1/2*∑ i, ∑ j, DD ‖x i-x j‖-Dnn
def Vc (c : ℕ) (x : Space) := if ‖x-Rc c‖ ≤ rho c then Kb c ‖x-Rc c‖-ZZ c/‖x-Rc c‖ else 0
def Vb (x : Space) := ∑ c ∈ range 5, Vc c x
def On (x : Space) := ∑ c ∈ range 5, ∑ s ∈ range 19, cs s*hh s (uu c s ‖x-Rc c‖)
lemma hh_x (s) (u : ℕ → ℝ) (p : ∀ c ∈ range 5, 0 ≤ u c) : ∃ t : ℝ, 0 ≤ t ∧ t ≤ 1 ∧ ∑ c ∈ range 5, hh s (u c) ≤ t*∑ c ∈ range 5, u c-t^2/2 := by
  by_cases h : s<9
  --> h : s < 9
  · exact ⟨1, by norm_num [hh, h]⟩
  --> h : ¬s < 9
  simp only [hh, if_neg h]
  --> ⊢ ∃ t, 0 ≤ t ∧ t ≤ 1 ∧ ∑ c ∈ range 5, (min (u c) 1 * u c - min (u c) 1 ^ 2 / 2) ≤ t * ∑ c ∈ range 5, u c - t ^ 2 / 2
  refine ⟨_, le_min (sum_nonneg p) zero_le_one, min_le_right _ _, ?_⟩
  --> ⊢ … ≤ min (∑ i ∈ range 5, u i) 1 * ∑ c ∈ range 5, u c - min (∑ i ∈ range 5, u i) 1 ^ 2 / 2
  have := le_sum_of_subadditive_on_pred (fun u : ℝ => -(min u 1*u-min u 1^2/2)) (0 ≤ ·) (by simp) (fun a b p q => by simp only [min_def]; split_ifs <;> nlinarith) (fun _ _ => add_nonneg) u p
  --> this : -(min (∑ i ∈ range 5, u i) 1 * ∑ i ∈ range 5, u i - min (∑ i ∈ range 5, u i) 1 ^ 2 / 2) ≤ ∑ i ∈ range 5, -(min (u i) 1 * u i - min (u i) 1 ^ 2 / 2)
  rwa [sum_neg_distrib, neg_le_neg_iff] at this
def Gn (x : Cf 34) := ∀ i, (∀ j, i≠j → 0<‖x i-x j‖) ∧ ∀ c, 0<‖x i-Rc c‖
lemma ae_Gn : ∀ᵐ x, Gn x := by
  simp only [Gn, ae_all_iff, Filter.eventually_and, norm_pos_iff, sub_ne_zero, Filter.eventually_imp_distrib_left]
  --> ⊢ ∀ (i : Fin 34), (∀ (i_1 : Fin 34), i ≠ i_1 → ∀ᵐ (x : Cf 34), x i ≠ x i_1) ∧ ∀ (i_1 : ℕ), ∀ᵐ (a : Cf 34), a i ≠ Rc i_1
  refine fun i => ⟨fun j h => ?_, fun c => Measure.ae_eval_ne (fun _ => volume) i _⟩
  --> i j : Fin 34;  h : i ≠ j  ⊢ ∀ᵐ (x : Cf 34), x i ≠ x j
  refine measure_eq_zero_iff_ae_notMem.1 (Measure.addHaar_submodule (volume : Measure (Cf 34)) (LinearMap.eqLocus (LinearMap.proj i) (LinearMap.proj j)) fun k => ?_)
  --> k : (LinearMap.proj i).eqLocus (LinearMap.proj j) = ⊤  ⊢ False
  have := Submodule.eq_top_iff'.1 k (Pi.single j (EuclideanSpace.single 0 1))
  --> this : Pi.single j (EuclideanSpace.single 0 1) ∈ (LinearMap.proj i).eqLocus (LinearMap.proj j)
  have := congrArg norm (LinearMap.mem_eqLocus.1 this)
  --> this : ‖(LinearMap.proj i) (Pi.single j (EuclideanSpace.single 0 1))‖ = ‖(LinearMap.proj j) (Pi.single j (EuclideanSpace.single 0 1))‖
  simp [h] at this
section
variable (F : Facts)
include F
lemma ns_p {s} (h : s<19) : 0<ns s := by have := (F.f4 s h).2; /-> this : 0 < ss s -/ exact ov_pos (by positivity) (by positivity) _
lemma uu_n {c s} (h : c<5) (k : s<19) (r) : 0 ≤ uu c s r := div_nonneg (sum_nonneg fun j p =>
  have q := F.f5 c h s k j (mem_range.1 p); mul_nonneg q.1 (ov_pos (mul_pos two_pos (F.f4 s k).2) q.2 _).le) (ns_p F k).le
lemma Uc_m {c} (h : c<5) {a b} (p : 0 ≤ a) (q : a ≤ b) : Uc c b ≤ Uc c a := by
  refine sub_le_sub (sle fun s k => mul_le_mul_of_nonneg_left ?_ (F.f4 s k).1) (mul_le_mul_of_nonneg_left (DD_m q) (mul_nonneg F.f3.1 (ZZ_p c).le))
  --> s : ℕ;  k : s < 19  ⊢ hh s (uu c s b) ≤ hh s (uu c s a)
  have : uu c s b ≤ uu c s a := div_le_div_of_nonneg_right (sle fun j r => by
    --> j : ℕ;  r : j < 10
    --> ⊢ aa c s j * ov (2 * ss s) (bb s j) (b ^ 2) ≤ aa c s j * ov (2 * ss s) (bb s j) (a ^ 2)
    obtain ⟨_,_⟩ := F.f5 c h s k j r; have := (F.f4 s k).2
    --> left✝ : 0 ≤ aa c s j;  right✝ : 0 < bb s j;  this : 0 < ss s
    simp only [ov, neg_mul]; gcongr) (ns_p F k).le
  have := uu_n F h k b
  --> this : 0 ≤ uu c s b
  simp only [hh, min_def]; /-> ⊢ (if s < 9 then uu c s b - 0.1 else (if uu c s b ≤ 1 then uu c s b else 1) * uu c s b - (if uu c s b ≤ 1 then uu c s b else 1) ^ 2 / 2) ≤ if s < 9 then uu c s a - 0.1 else (if uu c s a ≤ 1 then uu c s a else 1) * uu c s a - (if uu c s a ≤ 1 then uu c s a else 1) ^ 2 / 2 -/ split_ifs <;> nlinarith
lemma v_m {c} (h : c<5) {a b r} (p : 0<a) (q : a ≤ r) (s : r ≤ b) : Uc c b-ZZ c/a ≤ Uc c r-ZZ c/r :=
  sub_le_sub (Uc_m F h (by linarith) s) (by have := ZZ_p c; /-> this : 0 < ZZ c  ⊢ ZZ c / r ≤ ZZ c / a -/ gcongr)
lemma env_m {c e} (h : c<5) (k : e<5) {a b} (p : 0 ≤ a) (q : a ≤ b) : env c e b ≤ env c e a := by
  obtain ⟨_,_,_,_⟩ := F.f8 c h e k; unfold env; /-> left✝² : 0 ≤ en c e 1;  left✝¹ : 0 ≤ en c e 2;  left✝ : 0 ≤ en c e 3;  right✝ : c = e ∨ rho c + rho e < dd c e  ⊢ en c e 0 - en c e 1 * b - en c e 2 * b ^ 2 - en c e 3 * b ^ 5 ≤ en c e 0 - en c e 1 * a - en c e 2 * a ^ 2 - en c e 3 * a ^ 5 -/ gcongr
lemma Kb_m {c} (h : c<5) {a b} (p : 0 ≤ a) (q : a ≤ b) : Kb c b ≤ Kb c a :=
  add_le_add (add_le_add (Uc_m F h p q) (sle fun e k => by split_ifs; exacts [le_rfl, env_m F h k p q])) le_rfl
lemma disj {c e x} (h : c<5) (k : e<5) (p : ‖x-Rc c‖ ≤ rho c) (n : e≠c) : ¬‖x-Rc e‖ ≤ rho e := by
  linarith [(F.f8 c h e k).2.2.2.resolve_left n.symm, (tri x c e).1]
lemma ons (x : Cf 34) (N : Finset (Fin 34)) : 2*∑ i ∈ N, On (x i) ≤ ∑ i ∈ N, ∑ j ∈ N, KK ‖x i-x j‖-N.card*KK 0+2*sig := by
  have (s) (h : s<19) : 2*∑ i ∈ N, ∑ c ∈ range 5, hh s (uu c s ‖x i-Rc c‖) ≤ ∑ i ∈ N, ∑ j ∈ N, exp (-ss s*‖x i-x j‖^2)-N.card+sg s := by
    choose t t0 t1 ht using fun i => hh_x s (fun c => uu c s ‖x i-Rc c‖) fun c p => uu_n F (mem_range.1 p) h _
    --> t : Fin 34 → ℝ;  t0 : ∀ (i : Fin 34), 0 ≤ t i;  t1 : ∀ (i : Fin 34), t i ≤ 1
    --> ht : ∀ (i : Fin 34), ∑ c ∈ range 5, hh s (uu c s ‖x i - Rc c‖) ≤ t i * ∑ c ∈ range 5, uu c s ‖x i - Rc c‖ - t i ^ 2 / 2
    have sp := (F.f4 s h).2
    --> sp : 0 < ss s
    have n := ns_p F h
    --> n : 0 < ns s
    have A := gpsd N (range 5 ×ˢ range 10) t (fun p => aa p.1 s p.2) (fun p => bb s p.2) x (fun p => Rc p.1) sp fun p k => by
      --> p : ℕ × ℕ;  k : p ∈ range 5 ×ˢ range 10  ⊢ 0 < bb s p.2
      simp only [mem_product, mem_range] at k; /-> k : p.1 < 5 ∧ p.2 < 10 -/ exact (F.f5 _ k.1 s h _ k.2).2
    --> A : 2 * ∑ i ∈ N, ∑ j ∈ range 5 ×ˢ range 10, t i * aa j.1 s j.2 * ov (2 * ss s) (bb s j.2) (‖x i - Rc j.1‖ ^ 2) ≤ ∑ i ∈ N, ∑ j ∈ N, t i * t j * ov (2 * ss s) (2 * ss s) (‖x i - x j‖ ^ 2) + ∑ i ∈ range 5 ×ˢ range 10, ∑ j ∈ range 5 ×ˢ range 10, aa i.1 s i.2 * aa j.1 s j.2 * ov (bb s i.2) (bb s j.2) (‖Rc i.1 - Rc j.1‖ ^ 2)
    have B : 2*∑ i ∈ N, t i*∑ c ∈ range 5, uu c s ‖x i-Rc c‖ ≤ ∑ i ∈ N, ∑ j ∈ N, t i*t j*exp (-ss s*‖x i-x j‖^2)+sg s := by
      have e (d) : ov (2*ss s) (2*ss s) d = exp (-ss s*d)*ns s := (ov2 sp d).trans (mul_comm _ _)
      have := div_le_div_of_nonneg_right A n.le
      --> this : (2 * ∑ i ∈ N, ∑ j ∈ range 5 ×ˢ range 10, t i * aa j.1 s j.2 * ov (2 * ss s) (bb s j.2) (‖x i - Rc j.1‖ ^ 2)) / ns s ≤ (∑ i ∈ N, ∑ j ∈ N, t i * t j * ov (2 * ss s) (2 * ss s) (‖x i - x j‖ ^ 2) + ∑ i ∈ range 5 ×ˢ range 10, ∑ j ∈ range 5 ×ˢ range 10, aa i.1 s i.2 * aa j.1 s j.2 * ov (bb s i.2) (bb s j.2) (‖Rc i.1 - Rc j.1‖ ^ 2)) / ns s
      simpa only [e, sum_product, add_div, sum_div, mul_div_assoc, div_self n.ne', mul_one, uu, sg, dd_e, mul_sum, mul_assoc] using this
    have C := sum_le_sum (s:=N) fun i p => single_le_sum (f:=fun j => (1-t i*t j)*exp (-ss s*‖x i-x j‖^2)) (fun j _ => mul_nonneg (sub_nonneg.2 (mul_le_one₀ (t1 i) (t0 j) (t1 j))) (exp_pos _).le) p
    --> C : ∑ i ∈ N, (1 - t i * t i) * rexp (-ss s * ‖x i - x i‖ ^ 2) ≤ ∑ i ∈ N, ∑ x_1 ∈ N, (1 - t i * t x_1) * rexp (-ss s * ‖x i - x x_1‖ ^ 2)
    have D := sum_le_sum (s:=N) fun i _ => ht i
    --> D : ∑ i ∈ N, ∑ c ∈ range 5, hh s (uu c s ‖x i - Rc c‖) ≤ ∑ i ∈ N, (t i * ∑ c ∈ range 5, uu c s ‖x i - Rc c‖ - t i ^ 2 / 2)
    simp [sub_mul, ← sum_div, ← sq] at B C D ⊢; linarith
  have := sle fun s h => mul_le_mul_of_nonneg_left (this s h) (F.f4 s h).1
  --> this : ∑ i ∈ range 19, cs i * (2 * ∑ i_1 ∈ N, ∑ c ∈ range 5, hh i (uu c i ‖x i_1 - Rc c‖)) ≤ ∑ i ∈ range 19, cs i * (∑ i_1 ∈ N, ∑ j ∈ N, rexp (-ss i * ‖x i_1 - x j‖ ^ 2) - ↑(#N) + sg i)
  simp only [On, KK, sig, sum_comm (t:=range 19), ← mul_sum]
  --> ⊢ 2 * ∑ x_1 ∈ range 19, cs x_1 * ∑ i ∈ N, ∑ i_1 ∈ range 5, hh x_1 (uu i_1 x_1 ‖x i - Rc i_1‖) ≤ ∑ x_1 ∈ range 19, cs x_1 * ∑ i ∈ N, ∑ i_1 ∈ N, rexp (-ss x_1 * ‖x i - x i_1‖ ^ 2) - ↑(#N) * ∑ s ∈ range 19, cs s * rexp (-ss s * 0 ^ 2) + 2 * ((∑ s ∈ range 19, cs s * sg s) / 2)
  simp [mul_left_comm _ (2:ℝ), mul_add, mul_sub, sum_add_distrib, ← mul_sum, ← sum_mul] at this ⊢; /-> this : 2 * ∑ i ∈ range 19, cs i * … ≤ ∑ x_1 ∈ range 19, cs x_1 * ∑ x_2 ∈ N, ∑ x_3 ∈ N, rexp (-(ss x_1 * ‖x x_2 - x x_3‖ ^ 2)) - (∑ i ∈ range 19, cs i) * ↑(#N) + ∑ x ∈ range 19, cs x * sg x  ⊢ … ≤ ∑ x_1 ∈ range 19, cs x_1 * ∑ x_2 ∈ N, ∑ x_3 ∈ N, rexp (-(ss x_1 * ‖x x_2 - x x_3‖ ^ 2)) - ↑(#N) * ∑ x ∈ range 19, cs x + … -/ linarith
lemma lam_p {j} (h : j<35) : 0<lam j := by linarith [(F.f16 j h).1, F.f17.2.2]
lemma p_nn (j) {r : ℝ} (p : 0<r) (q : r ≤ 2*R1) : KK r+nn j ≤ 1/r+lam j*DD r := by
  obtain ⟨i,h,a,b⟩ := cell g2 1000000 (r:=r) (by simpa [g2] using p.le) (by simpa [g2])
  --> i : ℕ;  h : i < 1000000;  a : g2 i ≤ r;  b : r ≤ g2 (i + 1)
  obtain ⟨_,_,_,_⟩ := F.f3
  --> left✝² : 0 ≤ l0;  left✝¹ : 0 ≤ l1;  left✝ : 0 < R1;  right✝ : 1 ≤ llo ∧ llo ≤ lhi ∧ lhi ≤ 50
  have : 0 ≤ g2 i := by unfold g2; /-> ⊢ 0 ≤ 2 * R1 * (↑i / 1000000) ^ 4 -/ positivity
  have A : KK r ≤ 1/r+l1*DD r := le_trans (sle fun s k => by obtain ⟨_,_⟩ := F.f4 s k; simp only [neg_mul]; gcongr) ((F.f6 i h).trans (by gcongr))
  unfold nn; /-> ⊢ KK r + min 0 (lam j - l1) * DD (2 * R1) ≤ 1 / r + lam j * DD r -/ linarith [mul_le_mul_of_nonpos_left (DD_m q) (min_le_left 0 (lam j-l1)), mul_le_mul_of_nonneg_right (min_le_right 0 (lam j-l1)) (DD_n r)]
lemma p_mm {j} (h : j<35) {r : ℝ} (p : 0<r) : mm j ≤ 1/r+lam j*DD r := by
  have := lam_p F h
  --> this : 0 < lam j
  rcases le_total r 100 with q|q
  --> q : r ≤ 100
  · obtain ⟨i,k,a,b⟩ := cell (lin 0 100 200000) 200000 (r:=r) (by simpa [lin] using p.le) (by simpa [lin])
    --> i : ℕ;  k : i < 200000;  a : lin 0 100 200000 i ≤ r;  b : r ≤ lin 0 100 200000 (i + 1)
    exact ((F.f14 j h).2 i k).trans (by gcongr)
  --> q : 100 ≤ r
  · exact le_add_of_nonneg_of_le (by positivity) ((F.f14 j h).1.trans (by gcongr))
lemma p_far {j} (h : j<35) {x : Space} (p : R1<‖x‖) : fa j+Vb x ≤ (34-j)*nfar j ‖x‖-(vn x+lam j*Sn x) := by
  have := lam_p F h
  --> this : 0 < lam j
  rw [show Vb x=0 from sum_eq_zero fun c k => if_neg (by linarith [(F.f7 c (mem_range.1 k)).2.1, (tr0 x c).1]), add_zero]
  --> ⊢ fa j ≤ (34 - ↑j) * nfar j ‖x‖ - (vn x + lam j * Sn x)
  obtain ⟨i,k,a,b⟩ : ∃ i<2501, g6 i ≤ ‖x‖ ∧ (i≠2500 → ‖x‖ ≤ g6 (i+1)) := by
    rcases le_total ‖x‖ (g6 2500) with q|q
    --> q : ‖x‖ ≤ g6 2500
    · obtain ⟨i,k,a,b⟩ := cell g6 2500 (by simpa [g6] using p.le) q; /-> i : ℕ;  k : i < 2500;  a : g6 i ≤ ‖x‖;  b : ‖x‖ ≤ g6 (i + 1) -/ exact ⟨i,by omega,a,fun _ => b⟩
    --> q : g6 2500 ≤ ‖x‖
    · exact ⟨2500,by omega,q,by simp⟩
  refine (F.f15 j h i k).trans (sub_le_sub (mul_le_mul_of_nonneg_left (by unfold nfar; gcongr) (by rw [sub_nonneg]; norm_cast; omega)) ?_)
  --> ⊢ vn x + lam j * Sn x ≤ ∑ c ∈ range 5, ZZ c * (1 / (g6 i - rn c) + lam j * if i = 2500 then 53e-3 else DD (g6 (i + 1) + rn c))
  simp only [vn, Sn, mul_sum, ← sum_add_distrib, mul_left_comm (lam j), ← mul_add]
  --> ⊢ ∑ x_1 ∈ range 5, ZZ x_1 * (1 / ‖x - Rc x_1‖ + lam j * DD ‖x - Rc x_1‖) ≤ …
  refine sle fun c q => ?_
  --> c : ℕ;  q : c < 5  ⊢ ZZ c * (1 / ‖x - Rc c‖ + lam j * DD ‖x - Rc c‖) ≤ …
  have := ZZ_p c; obtain ⟨_,_⟩ := tr0 x c; obtain ⟨_,_,_⟩ := F.f7 c q
  --> this : 0 < ZZ c;  left✝² : ‖x‖ - rn c ≤ ‖x - Rc c‖;  right✝¹ : ‖x - Rc c‖ ≤ ‖x‖ + rn c
  --> left✝¹ : 0 < rho c;  left✝ : rho c + rn c < R1
  --> right✝ : ∑ e ∈ range 5, ZZ e * DD (dd c e + rho c) ≤ sb
  have : R1 ≤ g6 i := le_mul_of_one_le_right F.f3.2.2.1.le (one_le_pow₀ (by norm_num))
  gcongr _*(?_+_*?_)
  --> ⊢ 1 / ‖x - Rc c‖ ≤ 1 / (g6 i - rn c)
  · apply one_div_le_one_div_of_le <;> linarith
  --> ⊢ DD ‖x - Rc c‖ ≤ if i = 2500 then 53e-3 else DD (g6 (i + 1) + rn c)
  · split_ifs with e; /-> e : i = 2500  ⊢ DD ‖x - Rc c‖ ≤ 53e-3 -/ exacts [DD_u _, DD_m (by linarith [b e])]
lemma p_near {j} (h : j<35) {x : Space} (p : ‖x‖ ≤ R1) : nearv j+Vb x ≤ On x-(vn x+lam j*Sn x) := by
  rw [show On x-(vn x+lam j*Sn x) = ∑ c ∈ range 5, (Uc c ‖x-Rc c‖-ZZ c/‖x-Rc c‖)+(l0-lam j)*Sn x by
    simp only [On, vn, Sn, Uc, mul_sum, ← sum_add_distrib, ← sum_sub_distrib]; exact sum_congr rfl fun _ _ => by ring, nearv]
  --> ⊢ -tt + min (min 0 ((l0 - lam j) * sb)) (tt + ∑ c ∈ range 5, oo j c) + Vb x ≤ ∑ c ∈ range 5, (Uc c ‖x - Rc c‖ - ZZ c / ‖x - Rc c‖) + (l0 - lam j) * Sn x
  by_cases q : ∃ c<5, ‖x-Rc c‖ ≤ rho c
  --> q : ∃ c < 5, ‖x - Rc c‖ ≤ rho c
  · obtain ⟨c,k,q⟩ := q
    --> c : ℕ;  k : c < 5;  q : ‖x - Rc c‖ ≤ rho c
    rw [Vb, sum_eq_single_of_mem (f:=fun c => Vc c x) c (mem_range.2 k) fun e a b => if_neg (disj F k (mem_range.1 a) q b), Vc, if_pos q, Kb]
    --> ⊢ … + ((Uc c ‖x - Rc c‖ + ∑ e ∈ range 5, if c = e then 0 else env c e ‖x - Rc c‖) + tt - ZZ c / ‖x - Rc c‖) ≤ …
    have A := sle (n:=5) (f:=fun e => (if c=e then 0 else env c e ‖x-Rc c‖)+if c=e then Uc e ‖x-Rc e‖-ZZ e/‖x-Rc e‖ else 0) (g:=fun c => Uc c ‖x-Rc c‖-ZZ c/‖x-Rc c‖) fun e l => by
      --> e : ℕ;  l : e < 5
      --> ⊢ ((if c = e then 0 else env c e ‖x - Rc c‖) + if c = e then Uc e ‖x - Rc e‖ - ZZ e / ‖x - Rc e‖ else 0) ≤ Uc e ‖x - Rc e‖ - ZZ e / ‖x - Rc e‖
      split_ifs with n; /-> n : c = e  ⊢ 0 + (Uc e ‖x - Rc e‖ - ZZ e / ‖x - Rc e‖) ≤ Uc e ‖x - Rc e‖ - ZZ e / ‖x - Rc e‖ -/ simp
      --> n : ¬c = e  ⊢ env c e ‖x - Rc c‖ + 0 ≤ Uc e ‖x - Rc e‖ - ZZ e / ‖x - Rc e‖
      obtain ⟨_,_⟩ := tri x c e
      --> left✝ : dd c e - ‖x - Rc c‖ ≤ ‖x - Rc e‖;  right✝ : ‖x - Rc e‖ ≤ dd c e + ‖x - Rc c‖
      obtain ⟨i,m,a,b⟩ := cell (g3 c e) 20000 (r:=‖x-Rc e‖) (by simp [g3, lin]; linarith) (by simp [g3, lin]; /-> ⊢ ‖x - Rc e‖ ≤ dd c e + rho c -/ linarith)
      --> i : ℕ;  m : i < 20000;  a : g3 c e i ≤ ‖x - Rc e‖;  b : ‖x - Rc e‖ ≤ g3 c e (i + 1)
      obtain ⟨u,v⟩ := (F.f9 i m c k e l).resolve_left n
      --> u : 0 < g3 c e i
      --> v : env c e (max 0 (max (g3 c e i - dd c e) (dd c e - g3 c e (i + 1)))) ≤ Uc e (g3 c e (i + 1)) - ZZ e / g3 c e i
      rw [add_zero]; /-> ⊢ env c e ‖x - Rc c‖ ≤ Uc e ‖x - Rc e‖ - ZZ e / ‖x - Rc e‖ -/ exact (env_m F k l (le_max_left _ _) (max_le (norm_nonneg _) (max_le (by linarith) (by linarith)))).trans (v.trans (v_m F l u a b))
    --> A : ∑ i ∈ range 5, ((if c = i then 0 else env c i ‖x - Rc c‖) + if c = i then Uc i ‖x - Rc i‖ - ZZ i / ‖x - Rc i‖ else 0) ≤ ∑ i ∈ range 5, (Uc i ‖x - Rc i‖ - ZZ i / ‖x - Rc i‖)
    rw [sum_add_distrib, sum_ite_eq, if_pos (mem_range.2 k)] at A
    --> A : (∑ x_1 ∈ range 5, if c = x_1 then 0 else env c x_1 ‖x - Rc c‖) + (Uc c ‖x - Rc c‖ - ZZ c / ‖x - Rc c‖) ≤ …
    have : 0 ≤ Sn x := sum_nonneg fun c _ => mul_nonneg (ZZ_p c).le (DD_n _)
    have : Sn x ≤ sb := le_trans (sle fun e _ => mul_le_mul_of_nonneg_left (DD_m (by linarith [(tri x c e).2])) (ZZ_p e).le) (F.f7 c k).2.2
    have : min 0 ((l0-lam j)*sb) ≤ (l0-lam j)*Sn x := by
      rw [min_le_iff]; rcases le_total l0 (lam j) with h|h; (right; nlinarith); /-> h : lam j ≤ l0  ⊢ 0 ≤ (l0 - lam j) * Sn x ∨ (l0 - lam j) * sb ≤ (l0 - lam j) * Sn x -/ (left; /-> ⊢ 0 ≤ (l0 - lam j) * Sn x -/ nlinarith)
    grw [min_le_left]; /-> ⊢ -tt + min 0 ((l0 - lam j) * sb) + … ≤ … -/ linarith
  --> q : ¬∃ c < 5, ‖x - Rc c‖ ≤ rho c
  push Not at q
  --> q : ∀ c < 5, rho c < ‖x - Rc c‖
  rw [show Vb x=0 from sum_eq_zero fun c k => if_neg (q c (mem_range.1 k)).not_ge]
  --> ⊢ -tt + min (min 0 ((l0 - lam j) * sb)) (tt + ∑ c ∈ range 5, oo j c) + 0 ≤ ∑ c ∈ range 5, (Uc c ‖x - Rc c‖ - ZZ c / ‖x - Rc c‖) + (l0 - lam j) * Sn x
  grw [min_le_right]
  --> ⊢ -tt + (tt + ∑ c ∈ range 5, oo j c) + 0 ≤ …
  rw [neg_add_cancel_left, add_zero, Sn, mul_sum, ← sum_add_distrib]; refine sle fun c k => ?_
  --> c : ℕ;  k : c < 5
  --> ⊢ oo j c ≤ Uc c ‖x - Rc c‖ - ZZ c / ‖x - Rc c‖ + (l0 - lam j) * (ZZ c * DD ‖x - Rc c‖)
  obtain ⟨i,m,a,b⟩ := cell (g5 c) 1000 (r:=‖x-Rc c‖) (by simpa [g5, lin] using (q c k).le) (by simp [g5, lin]; /-> ⊢ ‖x - Rc c‖ ≤ R1 + rn c -/ linarith [(tr0 x c).2])
  --> i : ℕ;  m : i < 1000;  a : g5 c i ≤ ‖x - Rc c‖;  b : ‖x - Rc c‖ ≤ g5 c (i + 1)
  obtain ⟨u,v,w⟩ := F.f13 j h c k i m
  --> u : 0 < g5 c i;  v : oo j c ≤ vo c i + (l0 - lam j) * ZZ c * DD (g5 c i)
  --> w : oo j c ≤ vo c i + (l0 - lam j) * ZZ c * DD (g5 c (i + 1))
  have : vo c i ≤ _ := v_m F k u a b
  --> this : vo c i ≤ Uc c ‖x - Rc c‖ - ZZ c / ‖x - Rc c‖
  rcases le_total 0 ((l0-lam j)*ZZ c) with s|s
  --> s : 0 ≤ (l0 - lam j) * ZZ c
  · linarith [mul_le_mul_of_nonneg_left (DD_m a) s]
  --> s : (l0 - lam j) * ZZ c ≤ 0
  · linarith [mul_le_mul_of_nonpos_left (DD_m b) s]
lemma clas {x} (g : Gn x) {y} (hy : y ≤ Q x-q0) : UU+2*tr+∑ i, Vb (x i)+min (llo*y) (lhi*y) ≤ V0 x := by
  obtain ⟨N,hN⟩ : ∃ N : Finset (Fin 34), ∀ i, i ∈ N ↔ ‖x i‖ ≤ R1 := ⟨univ.filter fun i => ‖x i‖ ≤ R1, by simp⟩
  obtain ⟨j,hj⟩ : ∃ j, Nᶜ.card=j := ⟨_,rfl⟩
  have c : N.card+j=34 := by simp [← hj]
  have h : j<35 := by omega
  have c : (N.card:ℝ)=34-j := by rw [eq_sub_iff_add_eq]; /-> ⊢ ↑(#N) + ↑j = 34 -/ exact_mod_cast c
  have lp := lam_p F h
  --> lp : 0 < lam j
  obtain ⟨a,b,M⟩ := F.f16 j h
  --> a : llo ≤ lam j;  b : lam j ≤ lhi
  --> M : UU + 2 * tr ≤ lam j * (q0 + Dnn) - sig + (34 - ↑j) * nearv j + (34 - ↑j) * (33 - ↑j) / 2 * nn j + ↑j * (↑j - 1) / 2 * mm j + ↑j * fa j
  have Y : min (llo*y) (lhi*y) ≤ lam j*(Q x-q0) := by
    grw [← hy]; rw [min_le_iff]; clear M; rcases le_total y 0 with h|h; (right; nlinarith); /-> h : 0 ≤ y  ⊢ llo * y ≤ lam j * y ∨ lhi * y ≤ lam j * y -/ (left; /-> ⊢ llo * y ≤ lam j * y -/ nlinarith)
  let e (i k) := 1/‖x i-x k‖+lam j*DD ‖x i-x k‖
  have A := sum_le_sum (s:=N) fun i p => sum_le_sum (s:=N) fun k q => show KK ‖x i-x k‖+nn j ≤ e i k+if i=k then KK 0+nn j else 0 by
    split_ifs with n; /-> n : i = k  ⊢ KK ‖x i - x k‖ + nn j ≤ e i k + (KK 0 + nn j) -/ simp [n,e]
    --> n : ¬i = k  ⊢ KK ‖x i - x k‖ + nn j ≤ e i k + 0
    rw [add_zero]; /-> ⊢ KK ‖x i - x k‖ + nn j ≤ e i k -/ exact p_nn F j ((g i).1 k n) (by rw [hN] at p q; /-> p : ‖x i‖ ≤ R1;  q : ‖x k‖ ≤ R1  ⊢ ‖x i - x k‖ ≤ 2 * R1 -/ linarith [norm_sub_le (x i) (x k)])
  --> A : ∑ i ∈ N, ∑ i_1 ∈ N, (KK ‖x i - x i_1‖ + nn j) ≤ ∑ i ∈ N, ∑ i_1 ∈ N, (e i i_1 + if i = i_1 then KK 0 + nn j else 0)
  have B := sum_le_sum (s:=Nᶜ) fun i p => sum_le_sum (s:=Nᶜ) fun k q => show mm j ≤ e i k+if i=k then mm j else 0 by
    split_ifs with n; /-> n : i = k  ⊢ mm j ≤ e i k + mm j -/ simp [n,e]
    --> n : ¬i = k  ⊢ mm j ≤ e i k + 0
    rw [add_zero]; /-> ⊢ mm j ≤ e i k -/ exact p_mm F h ((g i).1 k n)
  --> B : ∑ i ∈ Nᶜ, ∑ i ∈ Nᶜ, mm j ≤ ∑ i ∈ Nᶜ, ∑ i_1 ∈ Nᶜ, (e i i_1 + if i = i_1 then mm j else 0)
  have C := sum_le_sum (s:=Nᶜ) fun i p => sum_le_sum (s:=N) fun k q => show nfar j ‖x i‖ ≤ e i k from
    max_le (p_mm F h ((g i).1 k fun n => mem_compl.1 p (n ▸ q))) (le_add_of_nonneg_of_le (by positivity) (by gcongr; /-> i : Fin 34;  p : i ∈ Nᶜ;  k : Fin 34;  q : k ∈ N  ⊢ ‖x i‖ - R1 ≤ ‖x i - x k‖ -/ linarith [(hN k).1 q, norm_sub_norm_le (x i) (x k)]))
  --> C : ∑ i ∈ Nᶜ, ∑ i_1 ∈ N, nfar j ‖x i‖ ≤ ∑ i ∈ Nᶜ, ∑ i_1 ∈ N, e i i_1
  have D := sum_le_sum (s:=N) fun i p => p_near F h ((hN i).1 p)
  --> D : ∑ i ∈ N, (nearv j + Vb (x i)) ≤ ∑ i ∈ N, (On (x i) - (vn (x i) + lam j * Sn (x i)))
  have E := sum_le_sum (s:=Nᶜ) fun i p => p_far F h (x:=x i) (by simpa [hN] using p)
  --> E : ∑ i ∈ Nᶜ, (fa j + Vb (x i)) ≤ ∑ i ∈ Nᶜ, ((34 - ↑j) * nfar j ‖x i‖ - (vn (x i) + lam j * Sn (x i)))
  have S : ∑ i ∈ N, ∑ k ∈ Nᶜ, e i k = ∑ i ∈ Nᶜ, ∑ k ∈ N, e i k := by rw [sum_comm]; congr! 2; simp only [e]; /-> x✝¹ : Fin 34;  a✝¹ : x✝¹ ∈ Nᶜ;  x✝ : Fin 34;  a✝ : x✝ ∈ N  ⊢ 1 / ‖x x✝ - x x✝¹‖ + lam j * DD ‖x x✝ - x x✝¹‖ = 1 / ‖x x✝¹ - x x✝‖ + lam j * DD ‖x x✝¹ - x x✝‖ -/ rw [norm_sub_rev]
  have T : V0 x-lam j*Q x = 1/2*∑ i, ∑ k, e i k-∑ i, vn (x i)-lam j*∑ i, Sn (x i)+lam j*Dnn := by simp only [V0, Q, e, sum_add_distrib, ← mul_sum]; /-> ⊢ 1 / 2 * ∑ i, ∑ j, 1 / ‖x i - x j‖ - ∑ i, vn (x i) - lam j * (∑ i, Sn (x i) - 1 / 2 * ∑ i, ∑ j, DD ‖x i - x j‖ - Dnn) = 1 / 2 * (∑ i, ∑ j, 1 / ‖x i - x j‖ + lam j * ∑ i, ∑ i_1, DD ‖x i - x i_1‖) - ∑ i, vn (x i) - lam j * ∑ i, Sn (x i) + lam j * Dnn -/ ring
  have O := ons F x N
  --> O : 2 * ∑ i ∈ N, On (x i) ≤ ∑ i ∈ N, ∑ j ∈ N, KK ‖x i - x j‖ - ↑(#N) * KK 0 + 2 * sig
  clear_value e
  simp only [← sum_add_sum_compl N, sum_add_distrib] at T ⊢
  --> T : V0 x - lam j * Q x = 1 / 2 * (∑ x ∈ N, ∑ k ∈ N, e x k + ∑ x ∈ N, ∑ k ∈ Nᶜ, e x k + (∑ x ∈ Nᶜ, ∑ k ∈ N, e x k + ∑ x ∈ Nᶜ, ∑ k ∈ Nᶜ, e x k)) - (∑ i ∈ N, vn (x i) + ∑ i ∈ Nᶜ, vn (x i)) - lam j * (∑ i ∈ N, Sn (x i) + ∑ i ∈ Nᶜ, Sn (x i)) + lam j * Dnn
  --> ⊢ UU + 2 * tr + (∑ i ∈ N, Vb (x i) + ∑ i ∈ Nᶜ, Vb (x i)) + min (llo * y) (lhi * y) ≤ V0 x
  simp only [sum_add_distrib, sum_sub_distrib, sum_ite_eq, sum_ite_mem, inter_self, sum_const, nsmul_eq_mul, ← mul_sum, hj, c] at A B C D E O
  --> A : ∑ x_1 ∈ N, ∑ x_2 ∈ N, KK ‖x x_1 - x x_2‖ + (34 - ↑j) * ((34 - ↑j) * nn j) ≤ ∑ x ∈ N, ∑ x_1 ∈ N, e x x_1 + ((34 - ↑j) * KK 0 + (34 - ↑j) * nn j)
  --> B : ↑j * (↑j * mm j) ≤ ∑ x ∈ Nᶜ, ∑ x_1 ∈ Nᶜ, e x x_1 + ↑j * mm j
  --> C : (34 - ↑j) * ∑ i ∈ Nᶜ, nfar j ‖x i‖ ≤ ∑ i ∈ Nᶜ, ∑ i_1 ∈ N, e i i_1
  --> D : (34 - ↑j) * nearv j + ∑ x_1 ∈ N, Vb (x x_1) ≤ ∑ x_1 ∈ N, On (x x_1) - (∑ x_1 ∈ N, vn (x x_1) + lam j * ∑ i ∈ N, Sn (x i))
  --> E : ↑j * fa j + ∑ x_1 ∈ Nᶜ, Vb (x x_1) ≤ (34 - ↑j) * ∑ i ∈ Nᶜ, nfar j ‖x i‖ - (∑ x_1 ∈ Nᶜ, vn (x x_1) + lam j * ∑ i ∈ Nᶜ, Sn (x i))
  --> O : 2 * ∑ i ∈ N, On (x i) ≤ ∑ i ∈ N, ∑ j ∈ N, KK ‖x i - x j‖ - (34 - ↑j) * KK 0 + 2 * sig
  linarith
lemma GK_a {r} (h : 0 ≤ r) : GK r+DD r ≤ 0.053001 ∧ 0.052999 ≤ GK r+DD r := by
  have m {a b : ℝ} (p : 0 ≤ a) (q : a ≤ b) : GK b ≤ GK a := sle fun k l => by obtain ⟨_,_⟩ := F.f0 k l; simp only [neg_mul]; /-> a b : ℝ;  p : 0 ≤ a;  q : a ≤ b;  k : ℕ;  l : k < 62;  left✝ : 0 ≤ gd k;  right✝ : 0 < ge k  ⊢ gd k * rexp (-(ge k * b ^ 2)) ≤ gd k * rexp (-(ge k * a ^ 2)) -/ gcongr
  have p (j) : 0 ≤ g1 j := mul_nonneg (by norm_num) (sub_nonneg.2 (one_le_exp (by positivity)))
  rcases le_total r (g1 520000) with q|q
  --> q : r ≤ g1 520000
  · obtain ⟨i,k,a,b⟩ := cell g1 520000 (by simpa [g1]) q
    --> i : ℕ;  k : i < 520000;  a : g1 i ≤ r;  b : r ≤ g1 (i + 1)
    obtain ⟨_,_⟩ := F.f1 i k
    --> left✝ : GK (g1 i) + DD (g1 (i + 1)) ≤ 53001e-6;  right✝ : 52999e-6 ≤ GK (g1 (i + 1)) + DD (g1 i)
    constructor <;> linarith [m (p i) a, m h b, DD_m a, DD_m b]
  --> q : g1 520000 ≤ r
  have : 0 ≤ GK r := sum_nonneg fun k l => mul_nonneg (F.f0 k (mem_range.1 l)).1 (exp_pos _).le
  constructor <;> linarith [m (p _) q, DD_m q, DD_u r, F.f2.1, F.f2.2]
lemma Q_l (x) : -0.0024 ≤ Q x := by
  have P : 2*∑ i, ∑ c ∈ range 5, ZZ c*GK ‖x i-Rc c‖ ≤ ∑ i, ∑ j, GK ‖x i-x j‖+∑ c ∈ range 5, ∑ e ∈ range 5, ZZ c*ZZ e*GK (dd c e) := by
    simp only [GK, mul_sum]; simp only [sum_comm (t:=range 62)]; rw [← sum_add_distrib]; refine sle fun k l => ?_
    --> k : ℕ;  l : k < 62
    --> ⊢ ∑ x_1, ∑ x_2 ∈ range 5, 2 * (ZZ x_2 * (gd k * rexp (-ge k * ‖x x_1 - Rc x_2‖ ^ 2))) ≤ ∑ x_1, ∑ x_2, gd k * rexp (-ge k * ‖x x_1 - x x_2‖ ^ 2) + ∑ x ∈ range 5, ∑ x_1 ∈ range 5, ZZ x * ZZ x_1 * (gd k * rexp (-ge k * dd x x_1 ^ 2))
    obtain ⟨a,b⟩ := F.f0 k l
    --> a : 0 ≤ gd k;  b : 0 < ge k
    have b2 := mul_pos two_pos b
    --> b2 : 0 < 2 * ge k
    have := gpsd univ (range 5) (fun _ => 1) ZZ (fun _ => 2*ge k) x Rc b fun _ _ => b2
    --> this : 2 * ∑ i, ∑ j ∈ range 5, 1 * ZZ j * ov (2 * ge k) (2 * ge k) (‖x i - Rc j‖ ^ 2) ≤ ∑ i, ∑ j, 1 * 1 * ov (2 * ge k) (2 * ge k) (‖x i - x j‖ ^ 2) + ∑ i ∈ range 5, ∑ j ∈ range 5, ZZ i * ZZ j * ov (2 * ge k) (2 * ge k) (‖Rc i - Rc j‖ ^ 2)
    obtain ⟨n,p,e⟩ : ∃ n>0, ∀ d, ov (2*ge k) (2*ge k) d = n*exp (-ge k*d) := ⟨_, ov_pos b2 b2 0, ov2 b⟩
    simp only [e, one_mul, mul_left_comm _ n, mul_left_comm _ (gd k), ← mul_sum, ← mul_add, dd_e] at this ⊢
    --> this : n * (2 * ∑ i, ∑ i_1 ∈ range 5, ZZ i_1 * rexp (-ge k * ‖x i - Rc i_1‖ ^ 2)) ≤ n * (∑ i, ∑ i_1, rexp (-ge k * ‖x i - x i_1‖ ^ 2) + ∑ i ∈ range 5, ∑ i_1 ∈ range 5, ZZ i * ZZ i_1 * rexp (-ge k * ‖Rc i - Rc i_1‖ ^ 2))
    --> ⊢ gd k * (2 * ∑ i, ∑ i_1 ∈ range 5, ZZ i_1 * rexp (-ge k * ‖x i - Rc i_1‖ ^ 2)) ≤ gd k * (∑ i, ∑ i_1, rexp (-ge k * ‖x i - x i_1‖ ^ 2) + ∑ i ∈ range 5, ∑ i_1 ∈ range 5, ZZ i * ZZ i_1 * rexp (-ge k * ‖Rc i - Rc i_1‖ ^ 2))
    exact mul_le_mul_of_nonneg_left (le_of_mul_le_mul_left this p) a
  have A := sum_le_sum (s:=univ) fun i _ => sle (n:=5) fun c _ => mul_le_mul_of_nonneg_left (GK_a F (norm_nonneg (x i-Rc c))).2 (ZZ_p c).le
  --> A : ∑ i, ∑ i ∈ range 5, ZZ i * 52999e-6 ≤ ∑ i, ∑ i_1 ∈ range 5, ZZ i_1 * (GK ‖x i - Rc i_1‖ + DD ‖x i - Rc i_1‖)
  have B := sum_le_sum (s:=univ) fun i _ => sum_le_sum (s:=univ) fun j _ => (GK_a F (norm_nonneg (x i-x j))).1
  --> B : ∑ i, ∑ i_1, (GK ‖x i - x i_1‖ + DD ‖x i - x i_1‖) ≤ ∑ i, ∑ i, 53001e-6
  have C := sle (n:=5) fun c _ => sle (n:=5) fun e _ => mul_le_mul_of_nonneg_left (GK_a F (r:=dd c e) (by rw [dd_e]; positivity)).1 (mul_pos (ZZ_p c) (ZZ_p e)).le
  --> C : ∑ i ∈ range 5, ∑ i_1 ∈ range 5, ZZ i * ZZ i_1 * (GK (dd i i_1) + DD (dd i i_1)) ≤ ∑ i ∈ range 5, ∑ i_1 ∈ range 5, ZZ i * ZZ i_1 * 53001e-6
  simp [mul_add, sum_add_distrib, ← sum_mul, ← mul_sum, ZZ_s] at A B C
  --> A : 34 * (34 * 52999e-6) ≤ ∑ x_1, ∑ x_2 ∈ range 5, ZZ x_2 * GK ‖x x_1 - Rc x_2‖ + ∑ x_1, ∑ x_2 ∈ range 5, ZZ x_2 * DD ‖x x_1 - Rc x_2‖
  --> B : ∑ x_1, ∑ x_2, GK ‖x x_1 - x x_2‖ + ∑ x_1, ∑ x_2, DD ‖x x_1 - x x_2‖ ≤ 34 * (34 * 53001e-6)
  --> C : ∑ x ∈ range 5, ∑ x_1 ∈ range 5, ZZ x * ZZ x_1 * GK (dd x x_1) + ∑ x ∈ range 5, ∑ x_1 ∈ range 5, ZZ x * ZZ x_1 * DD (dd x x_1) ≤ 34 * 34 * 53001e-6
  simp only [Q, Sn, Dnn]; /-> ⊢ -24e-4 ≤ ∑ i, ∑ c ∈ range 5, ZZ c * DD ‖x i - Rc c‖ - 1 / 2 * ∑ i, ∑ j, DD ‖x i - x j‖ - (∑ c ∈ range 5, ∑ e ∈ range 5, ZZ c * ZZ e * DD (dd c e)) / 2 -/ linarith
lemma scal (y) : y+0.361*ww y*(1-ww y)-ww y*min (llo*y) (lhi*y) ≤ 0.107 := by
  have m {a b} (h : a ≤ b) : ww a ≤ ww b := by unfold ww; /-> ⊢ 1 - 1 / (1 + rexp (1.524 * (a - 0.813)) ^ 2) ≤ 1 - 1 / (1 + rexp (1.524 * (b - 0.813)) ^ 2) -/ gcongr
  have p (y) : 0 ≤ ww y := sub_nonneg.2 (div_le_one_of_le₀ (le_add_of_nonneg_right (by positivity)) (by positivity))
  have q (y) : 0 ≤ 1-ww y := by rw [ww, sub_sub_cancel]; /-> ⊢ 0 ≤ 1 / (1 + rexp (1.524 * (y - 0.813)) ^ 2) -/ positivity
  obtain ⟨a,b,c⟩ := F.f17
  --> a : ww (-2) ≤ 1e-2;  b : 0.9 ≤ ww 2;  c : 2 ≤ llo
  obtain ⟨-,-,-,-,d,e⟩ := F.f3
  --> d : llo ≤ lhi;  e : lhi ≤ 50
  have p' := p y; have q' := q y
  --> p' : 0 ≤ ww y;  q' : 0 ≤ 1 - ww y
  rcases le_total y (-2) with h|h
  --> h : y ≤ -2
  · have : 50*y ≤ min (llo*y) (lhi*y) := le_min (by nlinarith) (by nlinarith)
    grw [← this]; /-> ⊢ y + 0.361 * ww y * (1 - ww y) - ww y * (50 * y) ≤ 0.107 -/ nlinarith [(m h).trans a]
  --> h : -2 ≤ y
  rcases le_total 2 y with k|k
  --> k : 2 ≤ y
  · have : 2*y ≤ min (llo*y) (lhi*y) := le_min (by nlinarith) (by nlinarith)
    grw [← this]; /-> ⊢ y + 0.361 * ww y * (1 - ww y) - ww y * (2 * y) ≤ 0.107 -/ nlinarith [b.trans (m k)]
  --> k : y ≤ 2
  obtain ⟨i,l,u,v⟩ := cell g7 400000 (r:=y) (by simpa [g7, lin]) (by simpa [g7, lin])
  --> i : ℕ;  l : i < 400000;  u : g7 i ≤ y;  v : y ≤ g7 (i + 1)
  have A := F.f18 i l 0 (by simp); have B := F.f18 i l 1 (by simp)
  --> A : g7 (i + 1) + 0.361 * ww (g7 (i + 1)) * (1 - ww (g7 i)) - ww (g7 (i + 0)) * min (llo * g7 i) (lhi * g7 i) ≤ 0.107
  --> B : g7 (i + 1) + 0.361 * ww (g7 (i + 1)) * (1 - ww (g7 i)) - ww (g7 (i + 1)) * min (llo * g7 i) (lhi * g7 i) ≤ 0.107
  rw [add_zero] at A
  --> A : g7 (i + 1) + 0.361 * ww (g7 (i + 1)) * (1 - ww (g7 i)) - ww (g7 i) * min (llo * g7 i) (lhi * g7 i) ≤ 0.107
  have C := mul_le_mul (m v) (sub_le_sub_left (m u) 1) q' (p _)
  --> C : ww y * (1 - ww y) ≤ ww (g7 (i + 1)) * (1 - ww (g7 i))
  have D : min (llo*g7 i) (lhi*g7 i) ≤ min (llo*y) (lhi*y) := by gcongr <;> linarith
  grw [← D]
  --> ⊢ y + 0.361 * ww y * (1 - ww y) - ww y * min (llo * g7 i) (lhi * g7 i) ≤ 0.107
  rcases le_total 0 (min (llo*g7 i) (lhi*g7 i)) with s|s
  --> s : 0 ≤ min (llo * g7 i) (lhi * g7 i)
  · linarith [mul_le_mul_of_nonneg_right (m u) s]
  --> s : min (llo * g7 i) (lhi * g7 i) ≤ 0
  · linarith [mul_le_mul_of_nonpos_right (m v) s]
end
def rs (x : Space) := √(‖x‖^2+1e-6^2)
def gam (x : Space) := DD (rs x)
lemma rs_e (x) : rs x = ‖(WithLp.toLp 2 (x,(1e-6:ℝ)))‖ := by simp [rs, WithLp.prod_norm_eq_of_L2]
lemma gam_L (x y) : |gam x-gam y| ≤ 0.0014045*‖x-y‖ := by
  refine (DD_L _ _).trans ?_; gcongr; rw [rs_e, rs_e]
  --> ⊢ |‖WithLp.toLp 2 (x, 1e-6)‖ - ‖WithLp.toLp 2 (y, 1e-6)‖| ≤ ‖x - y‖
  exact (abs_norm_sub_norm_le _ _).trans (by simp [WithLp.prod_norm_eq_of_L2])
lemma gam_a (x) : |gam x-DD ‖x‖| ≤ 0.0014045*1e-6 := by
  refine (DD_L _ _).trans ?_; gcongr
  --> ⊢ |rs x - ‖x‖| ≤ 1e-6
  have := abs_norm_sub_norm_le (WithLp.toLp 2 (x,(1e-6:ℝ))) (.toLp 2 (x,0))
  --> this : |‖WithLp.toLp 2 (x, 1e-6)‖ - ‖WithLp.toLp 2 (x, 0)‖| ≤ ‖WithLp.toLp 2 (x, 1e-6) - WithLp.toLp 2 (x, 0)‖
  simpa [WithLp.prod_norm_eq_of_L2, rs, sqrt_sq (by norm_num : (0:ℝ) ≤ 1e-6)] using this
@[fun_prop] lemma gam_s : ContDiff ℝ (⊤:ℕ∞) gam := by
  have p (x) : 0<rs x := by unfold rs; /-> ⊢ 0 < √(‖x‖ ^ 2 + 1e-6 ^ 2) -/ positivity
  have : ContDiff ℝ (⊤:ℕ∞) rs := ((contDiff_norm_sq ℝ).add contDiff_const).sqrt fun x => by positivity
  unfold gam; simp only [DD, if_neg (p _).not_ge]
  --> ⊢ ContDiff ℝ ↑⊤ fun x => 53e-3 - (1 - rexp (-53e-3 * rs x)) / rs x
  exact contDiff_const.sub (.div (by fun_prop) this fun x => (p x).ne')
def QQ (a : Fin 34 → ℕ → ℝ) (b : Fin 34 → Fin 34 → ℝ) := ∑ i, ∑ c ∈ range 5, ZZ c*a i c-1/2*∑ i, ∑ j, b i j-Dnn
lemma QQ_d {a b c d} (e : Fin 34 → ℝ) (h : ∀ i k, |a i k-c i k| ≤ e i) (k : ∀ i j, |b i j-d i j| ≤ e i+e j) : |QQ a b-QQ c d| ≤ 68*∑ i, e i := by
  have A := (abs_sum_le_sum_abs _ univ).trans (sum_le_sum fun i _ => (abs_sum_le_sum_abs _ (range 5)).trans (sum_le_sum fun j _ => show |ZZ j*(a i j-c i j)| ≤ ZZ j*e i by rw [abs_mul, abs_of_pos (ZZ_p j)]; /-> ⊢ ZZ j * |a i j - c i j| ≤ ZZ j * e i -/ exact mul_le_mul_of_nonneg_left (h i j) (ZZ_p j).le))
  --> A : |∑ i, ∑ i_1 ∈ range 5, ZZ i_1 * (a i i_1 - c i i_1)| ≤ ∑ i, ∑ i_1 ∈ range 5, ZZ i_1 * e i
  have B := (abs_sum_le_sum_abs _ univ).trans (sum_le_sum fun i _ => (abs_sum_le_sum_abs _ univ).trans (sum_le_sum fun j _ => k i j))
  --> B : |∑ i, ∑ i_1, (b i i_1 - d i i_1)| ≤ ∑ i, ∑ i_1, (e i + e i_1)
  simp [mul_sub, ← sum_mul, ZZ_s, ← mul_sum, sum_add_distrib] at A B
  --> A : |∑ x, ∑ x_1 ∈ range 5, ZZ x_1 * a x x_1 - ∑ x, ∑ x_1 ∈ range 5, ZZ x_1 * c x x_1| ≤ 34 * ∑ i, e i
  --> B : |∑ x, ∑ x_1, b x x_1 - ∑ x, ∑ x_1, d x x_1| ≤ 34 * ∑ x, e x + 34 * ∑ x, e x
  rw [abs_le] at A B ⊢; unfold QQ; constructor <;> linarith [A.1, A.2, B.1, B.2]
def Qs (x : Cf 34) := QQ (fun i c => gam (x i-Rc c)) fun i j => gam (x i-x j)
lemma Qs_a (x) : |Qs x-Q x| ≤ 1e-5 := (QQ_d (fun _ => 0.0014045*1e-6) (fun _ _ => gam_a _) fun _ _ => (gam_a _).trans (by norm_num)).trans (by norm_num)
lemma Qs_s : ContDiff ℝ (⊤:ℕ∞) Qs := by unfold Qs QQ; /-> ⊢ ContDiff ℝ ↑⊤ fun x => ∑ i, ∑ c ∈ range 5, ZZ c * (fun i c => gam (x i - Rc c)) i c - 1 / 2 * ∑ i, ∑ j, (fun i j => gam (x i - x j)) i j - Dnn -/ fun_prop
lemma Qs_L (x y) : |Qs x-Qs y| ≤ 68*∑ i, 0.0014045*‖x i-y i‖ := QQ_d _ (fun i k => (gam_L _ _).trans (by simp)) fun i j => (gam_L _ _).trans (by rw [sub_sub_sub_comm]; /-> ⊢ 14045e-7 * ‖x i - y i - (x j - y j)‖ ≤ 14045e-7 * ‖x i - y i‖ + 14045e-7 * ‖x j - y j‖ -/ linarith [norm_sub_le (x i-y i) (x j-y j)])
lemma Qs_k (x) : KE Qs x ≤ 0.1551 := by
  refine (sum_le_sum (g:=fun _ => (0.095506:ℝ)^2/2) fun i _ => ?_).trans (by norm_num)
  --> i : Fin 34;  x✝ : i ∈ univ  ⊢ ki Qs i x ≤ 95506e-6 ^ 2 / 2
  have : ‖fderiv ℝ (fun y => Qs (Function.update x i y)) (x i)‖ ≤ 0.095506 := norm_fderiv_le_of_lip' ℝ (by norm_num) (.of_forall fun y => (Qs_L _ _).trans (by
    --> y : Space
    --> ⊢ 68 * ∑ i_1, 14045e-7 * ‖Function.update x i y i_1 - Function.update x i (x i) i_1‖ ≤ 95506e-6 * ‖y - x i‖
    rw [Fintype.sum_eq_single i (by simp +contextual)]; simp; /-> ⊢ 68 * (14045e-7 * ‖y - x i‖) ≤ 95506e-6 * ‖y - x i‖ -/ linarith))
  have e := (EuclideanSpace.basisFun (Fin 3) ℝ).norm_dual (fderiv ℝ (fun y => Qs (Function.update x i y)) (x i))
  --> e : ‖fderiv ℝ (fun y => Qs (Function.update x i y)) (x i)‖ ^ 2 = ∑ i_1, (fderiv ℝ (fun y => Qs (Function.update x i y)) (x i)) ((EuclideanSpace.basisFun (Fin 3) ℝ) i_1) ^ 2
  simp only [EuclideanSpace.basisFun_apply, fd_up Qs_s, Function.update_eq_self] at e
  --> e : … = ∑ x_1, (fderiv ℝ Qs x) (Pi.single i (EuclideanSpace.single x_1 1)) ^ 2
  rw [ki, ← sum_div, ← e]; /-> ⊢ ‖fderiv ℝ (fun y => Qs (Function.update x i y)) (x i)‖ ^ 2 / 2 ≤ 95506e-6 ^ 2 / 2 -/ gcongr
lemma Qs_y : Sy Qs := fun σ x => by
  --> ⊢ Qs (x ∘ ⇑σ) = Qs x
  simp only [Qs, QQ, Function.comp]; rw [Equiv.sum_comp σ fun i => ∑ c ∈ range 5, ZZ c*gam (x i-Rc c), Equiv.sum_comp σ fun i => ∑ j, gam (x i-x (σ j))]
  --> ⊢ ∑ i, ∑ c ∈ range 5, ZZ c * gam (x i - Rc c) - 1 / 2 * ∑ i, ∑ j, gam (x i - x (σ j)) - Dnn = ∑ x_1, ∑ x_2 ∈ range 5, ZZ x_2 * gam (x x_1 - Rc x_2) - 1 / 2 * ∑ x_1, ∑ x_2, gam (x x_1 - x x_2) - Dnn
  simp only [fun i => Equiv.sum_comp σ fun j => gam (x i-x j)]
lemma li_v (c) : LocallyIntegrable fun x : Space => Kb c ‖x‖-ZZ c/‖x‖ := by
  have h (s) : Continuous (hh s) := by unfold hh; /-> ⊢ Continuous fun u => if s < 9 then u - 0.1 else min u 1 * u - min u 1 ^ 2 / 2 -/ split_ifs <;> fun_prop
  have k (e) : Continuous fun r => if c=e then 0 else env c e r := by unfold env; /-> ⊢ Continuous fun r => if c = e then 0 else en c e 0 - en c e 1 * r - en c e 2 * r ^ 2 - en c e 3 * r ^ 5 -/ split_ifs <;> fun_prop
  have : Continuous (Kb c) := (Continuous.add (by unfold Uc uu ov; fun_prop) (continuous_finsetSum _ fun e _ => k e)).add continuous_const
  exact (this.comp continuous_norm).locallyIntegrable.sub (li_of (((gc one_pos 0 0).cm (ZZ c)).cg (fun x => by simp; ring) rfl).1 (ga_c 1 0) (ga_pos 1 0))
lemma li_V : LocallyIntegrable V0 :=
  ((locallyIntegrable_finsetSum univ fun i _ => locallyIntegrable_finsetSum univ fun j _ => li2 i j).smul (1/2:ℝ)).sub (locallyIntegrable_finsetSum univ fun i _ => li1 i (v:=vn)
    ((HI.sum (range 5) fun c _ => (gc one_pos 0 (Rc c)).cm (ZZ c)).cg (fun x => by simp only [vn, sum_mul, mul_assoc]) rfl).1)
lemma Lb.mono {V U E} (h : Lb V E) (a : LocallyIntegrable V) (b : LocallyIntegrable U) (c) (k : ∀ x, V x+c ≤ U x) : Lb U (E+c) := fun ψ s => by
  --> ⊢ (E + c) * ∫ (x : Cf 34), ψ x ^ 2 ≤ En U ψ
  linarith [h ψ s, ((s.en a).add (s.sq.cm c)).le (s.en b) (.of_forall fun x => by linarith [mul_le_mul_of_nonneg_right (k x) (sq_nonneg (ψ x))])]
lemma half (f : Fin 34 → Fin 34 → ℝ) (s : ∀ i j, f i j=f j i) (z : ∀ i, f i i=0) : ∑ i, ∑ j ∈ Iio i, f i j = 1/2*∑ i, ∑ j, f i j := by
  have t (i j : Fin 34) : f i j = (if j < i then f i j else 0)+if i<j then f j i else 0 := by
    rcases lt_trichotomy i j with h|h|h
    --> h : i < j
    · simp [h, h.not_gt, s i j]
    --> h : i = j
    · simp [h, z]
    --> h : j < i
    · simp [h, h.not_gt]
  conv_rhs => enter [2,2,i,2,j]; rw [t]
  --> ⊢ ∑ i, ∑ j < i, f i j = 1 / 2 * ∑ i, ∑ j, ((if j < i then f i j else 0) + if i < j then f j i else 0)
  simp only [sum_add_distrib, ← filter_gt_eq_Iio, sum_filter]; rw [sum_comm (f:=fun i j => if i<j then f j i else 0)]; /-> ⊢ (∑ x, ∑ a, if a < x then f x a else 0) = 1 / 2 * ((∑ x, ∑ x_1, if x_1 < x then f x x_1 else 0) + ∑ y, ∑ x, if x < y then f y x else 0) -/ ring
lemma nuc : nuclei = [(ZZ 0,Rc 0),(ZZ 1,Rc 1),(ZZ 2,Rc 2),(ZZ 3,Rc 3),(ZZ 4,Rc 4)] := by simp [nuclei, ZZ, Rc, RX, RY, RZ]
lemma nus (f : ℝ × Space → ℝ) : (nuclei.map f).sum = ∑ c ∈ range 5, f (ZZ c,Rc c) := by simp [nuc, sum_range_succ, add_assoc]
lemma pot0 (x) : (molecule 34 17 nuclei).potential x = V0 x+nuclearRepulsion nuclei := by
  simp only [molecule, coulomb, sum_sub_distrib, nus, V0, vn, mul_one_div]
  --> ⊢ ∑ x_1, ∑ j < x_1, 1 / ‖x x_1 - x j‖ - ∑ x_1, ∑ x_2 ∈ range 5, ZZ x_2 / ‖x x_1 - Rc x_2‖ + nuclearRepulsion nuclei = 1 / 2 * ∑ i, ∑ j, 1 / ‖x i - x j‖ - ∑ x_1, ∑ x_2 ∈ range 5, ZZ x_2 / ‖x x_1 - Rc x_2‖ + nuclearRepulsion nuclei
  rw [half _ (fun _ _ => by rw [norm_sub_rev]) (by simp)]
section
variable (F : Facts)
include F
lemma pot1 {x} (g : Gn x) : (screened (fun r => Real.exp (-0.053*r)/r) 34 17 nuclei).potential x = V0 x-Q x+(nuclearRepulsion nuclei+13.727) := by
  have v {r : ℝ} (h : 0<r) : exp (-0.053*r)/r = 1/r+DD r-0.053 := by rw [DD, if_neg h.not_ge]; /-> ⊢ rexp (-53e-3 * r) / r = 1 / r + (53e-3 - (1 - rexp (-53e-3 * r)) / r) - 53e-3 -/ ring
  have A : screenedRepulsion (fun r => Real.exp (-0.053*r)/r) nuclei = nuclearRepulsion nuclei+Dnn-0.053*336 := by
    have w (c e) (h : c<e) (k : e<5) := v (r:=dd c e) (by linarith [(F.f8 c (h.trans k) e k).2.2.2.resolve_left h.ne, (F.f7 e k).1, (F.f7 c (h.trans k)).1])
    --> w : ∀ (c e : ℕ), c < e → e < 5 → rexp (-53e-3 * dd c e) / dd c e = 1 / dd c e + DD (dd c e) - 53e-3
    have s (c e) (h : e<c) : dd c e=dd e c := by rw [dd_e, dd_e, norm_sub_rev]
    have z (c) : dd c c=0 := by simp [dd]
    simp (disch:=omega) only [nuc, screenedRepulsion, nuclearRepulsion, List.map, ← dd_e, w, Dnn, sum_range_succ, z]
    simp [ZZ, s]; ring
  have B (i j) : exp (-0.053*‖x i-x j‖)/‖x i-x j‖ = 1/‖x i-x j‖+DD ‖x i-x j‖-0.053+if i=j then 0.053 else 0 := by
    split_ifs with h; simp [h]; /-> h : ¬i = j  ⊢ rexp (-53e-3 * ‖x i - x j‖) / ‖x i - x j‖ = 1 / ‖x i - x j‖ + DD ‖x i - x j‖ - 53e-3 + 0 -/ rw [v ((g i).1 j h), add_zero]
  simp only [screened, A, sum_sub_distrib, nus]
  --> ⊢ nuclearRepulsion nuclei + Dnn - 53e-3 * 336 + (∑ x_1, ∑ x_2 < x_1, rexp (-53e-3 * ‖x x_1 - x x_2‖) / ‖x x_1 - x x_2‖ - ∑ x_1, ∑ x_2 ∈ range 5, ZZ x_2 * (rexp (-53e-3 * ‖x x_1 - Rc x_2‖) / ‖x x_1 - Rc x_2‖)) = …
  rw [half _ (fun _ _ => by rw [norm_sub_rev]) (by simp)]
  --> ⊢ … + (1 / 2 * ∑ i, ∑ j, rexp (-53e-3 * ‖x i - x j‖) / ‖x i - x j‖ - …) = …
  simp only [B, v ((g _).2 _)]
  --> ⊢ … + (1 / 2 * ∑ x_1, ∑ x_2, (1 / ‖x x_1 - x x_2‖ + DD ‖x x_1 - x x_2‖ - 53e-3 + if x_1 = x_2 then 53e-3 else 0) - ∑ x_1, ∑ x_2 ∈ range 5, ZZ x_2 * (1 / ‖x x_1 - Rc x_2‖ + DD ‖x x_1 - Rc x_2‖ - 53e-3)) = …
  simp [V0, Q, vn, Sn, mul_add, mul_sub, sum_add_distrib, ← sum_mul, ZZ_s]; ring
lemma g4_m {c} (h : c<5) : StrictMono (g4 c) := strictMono_nat_of_lt_succ fun j => by
  --> ⊢ g4 c j < g4 c (j + 1)
  have := (F.f7 c h).1
  --> this : 0 < rho c
  simp only [g4, if_neg j.add_one_ne_zero]; split_ifs; positivity; gcongr; /-> h✝ : ¬j = 0  ⊢ j < j + 1 -/ simp
lemma rad {c l} (h : c<5) (k : l<2) : Rad (g4 c) 64000 (WW c) l (ff c l) := by
  obtain ⟨a,b,d,e,f,g⟩ := F.f11 c h l k
  --> a : ff c l 0 0 = 0;  b : ff c l 0 1 = 0;  d : -1 / 8 ≤ WW c 0;  e : WW c 0 ≤ 0
  --> f : SS c l 1 0 ≤ 2 * WW c 0 * g4 c 1
  --> g : psd 3 fun a b => SS c l 64000 (ix a b) + ↑(if a = b ∧ 0 < a then 1 else 0)
  refine ricc (g4_m F h) (by simp [g4]) _ (by norm_num) _ l _ (SS c l) a b d e f (fun a b c => ?_) fun j p q e r v x y z => ?_
  --> h : c✝ < 5;  a✝ : ff c✝ l 0 0 = 0;  b✝ : ff c✝ l 0 1 = 0;  d : -1 / 8 ≤ WW c✝ 0;  e : WW c✝ 0 ≤ 0
  --> f : SS c✝ l 1 0 ≤ 2 * WW c✝ 0 * g4 c✝ 1
  --> g : psd 3 fun a b => SS c✝ l 64000 (ix a b) + ↑(if a = b ∧ 0 < a then 1 else 0);  a b c : ℝ
  --> ⊢ 0 ≤ qf (SS c✝ l 64000) a b c + b ^ 2 + c ^ 2
  · have := g fun i => [a,b,c].getD i 0
    --> this : 0 ≤ ∑ i ∈ range 3, ∑ j ∈ range 3, [a, b, c].getD i 0 * (fun a b => SS c✝ l 64000 (ix a b) + ↑(if a = b ∧ 0 < a then 1 else 0)) i j * [a, b, c].getD j 0
    simp [sum_range_succ, ix] at this; unfold qf; linarith
  --> j : ℕ;  p : j < 64000;  q : 1 ≤ j;  e : ℕ;  r : e < 2;  v x y z : ℝ
  --> ⊢ qf (fun k => (SS c l (j + 1) k - SS c l j k) / (g4 c (j + 1) - g4 c j)) x y z + (qf (SS c l (j + e)) (x + v) (y + ff c l j 0 * x) (z + ff c l j 1 * x) - qf (SS c l (j + e)) (x - v) (y - ff c l j 0 * x) (z - ff c l j 1 * x)) / 2 ≤ g4 c j ^ 2 * v ^ 2 / 2 + (WW c j + ↑l) * x ^ 2
  have := (F.f10 j p c h l k e r).resolve_left (by omega) fun i => [v,x,y,z].getD i 0
  --> this : 0 ≤ ∑ i ∈ range 4, ∑ j_1 ∈ range 4, [v, x, y, z].getD i 0 * (fun a b => if a + b = 0 then g4 c j ^ 2 / 2 else if a * b = 0 then -SS c l (j + e) (a + b - 1) else MM c l j (j + e) (ix (a - 1) (b - 1))) i j_1 * [v, x, y, z].getD j_1 0
  simp [sum_range_succ, ix, MM] at this
  change qf (dS c l j) _ _ _+_ ≤ _
  --> ⊢ qf (dS c l j) x y z + … ≤ …
  unfold qf; linarith
lemma ob {c} (h : c<5) : Ob (Vc c) {x | ‖x-Rc c‖ ≤ rho c} (∑ m ∈ range 2, (nf c 0 m+3*nf c 1 m)) := by
  have m := g4_m F h
  --> m : StrictMono (g4 c)
  have z : g4 c 0=0 := by simp [g4]
  have l (a) : ll a<2 := by cases a <;> simp [ll]
  choose f f1 f2 fn fe using fun (a) (k : Fin 2) => exf m z 64000 (fun j => ff c (ll a) j k) (by have := F.f11 c h _ (l a); fin_cases k; exacts [this.1, this.2.1]) a
  --> f : Option (Fin 3) → Fin 2 → Space → ℝ
  --> f1 : ∀ (a : Option (Fin 3)) (k : Fin 2), Integrable (f a k) volume
  --> f2 : ∀ (a : Option (Fin 3)) (k : Fin 2), MemLp (f a k) 2 volume
  --> fn : ∀ (a : Option (Fin 3)) (k : Fin 2), ∫ (x : Space), f a k x ^ 2 ≤ ∑ j ∈ range 64000, if j = 0 then 0 else (g4 c (j + 1) - g4 c j) * (ff c (ll a) j ↑k / g4 c j) ^ 2
  --> fe : ∀ (a : Option (Fin 3)) (k : Fin 2) (u : ↥SA), ∫ (x : Space), f a k x * ↑u x = ∑ j ∈ range 64000, ff c (ll a) j ↑k * ∫ (r : ℝ) in g4 c j..g4 c (j + 1), av (ray u r * YY a)
  replace fn (a k) : ∫ x, f a k x^2 ≤ nf c (ll a) k := fn a k
  refine ⟨Option (Fin 3) × Fin 2, inferInstance, fun p x => f p.1 p.2 (x-Rc c), fun p => ⟨(f1 _ _).comp_sub_right _, (f2 _ _).comp_measurePreserving (measurePreserving_sub_right _ _)⟩, ?_, fun u s => ?_⟩
  --> ⊢ ∑ a, ∫ (x : Space), (fun p x => f p.1 p.2 (x - Rc c)) a x ^ 2 ≤ ∑ m ∈ range 2, (nf c 0 m + 3 * nf c 1 m)
  · refine (sum_le_sum fun p _ => (integral_sub_right_eq_self (fun x => f p.1 p.2 x^2) _).trans_le (fn _ _)).trans ?_
    --> ⊢ ∑ i, nf c (ll i.1) ↑i.2 ≤ ∑ m ∈ range 2, (nf c 0 m + 3 * nf c 1 m)
    simp [Fintype.sum_prod_type, ll, sum_range_succ]; /-> ⊢ nf c 0 0 + nf c 0 1 + (3 * nf c 1 0 + 3 * nf c 1 1) ≤ nf c 0 0 + 3 * nf c 1 0 + (nf c 0 1 + 3 * nf c 1 1) -/ linarith
  --> u : Space → ℝ;  s : Sm u
  --> ⊢ 0 ≤ (∫ (x : Space), {x | ‖x - Rc c‖ ≤ rho c}.indicator (k1 u) x + Vc c x * u x ^ 2) + ∑ a, (∫ (x : Space), (fun p x => f p.1 p.2 (x - Rc c)) a x * u x) ^ 2
  have := ball0 m z 64000 (WW c) (fun r => Kb c r-ZZ c/r) (li_v c) (F.f12 c h) (fun j _ r ⟨a,b⟩ p => by
    --> j : ℕ;  x✝¹ : j < 64000;  r : ℝ;  x✝ : r ∈ Set.Ioo (g4 c j) (g4 c (j + 1));  p : 0 < r
    --> a : g4 c j < r;  b : r < g4 c (j + 1)  ⊢ WW c j ≤ r ^ 2 * (Kb c r - ZZ c / r)
    have : 0 ≤ g4 c j := z ▸ m.monotone j.zero_le
    rw [show r^2*(Kb c r-ZZ c/r) = r^2*Kb c r-ZZ c*r by field_simp]
    --> ⊢ WW c j ≤ r ^ 2 * Kb c r - ZZ c * r
    refine sub_le_sub ?_ (mul_le_mul_of_nonneg_left b.le (ZZ_p c).le)
    --> ⊢ min (g4 c j ^ 2 * Kb c (g4 c (j + 1))) (g4 c (j + 1) ^ 2 * Kb c (g4 c (j + 1))) ≤ r ^ 2 * Kb c r
    grw [← Kb_m F h p.le b.le]
    --> ⊢ min (g4 c j ^ 2 * Kb c (g4 c (j + 1))) (g4 c (j + 1) ^ 2 * Kb c (g4 c (j + 1))) ≤ r ^ 2 * Kb c (g4 c (j + 1))
    rcases le_total 0 (Kb c (g4 c (j+1))) with s|s
    --> s : 0 ≤ Kb c (g4 c (j + 1))
    · exact min_le_of_left_le (by gcongr)
    --> s : Kb c (g4 c (j + 1)) ≤ 0
    · exact min_le_of_right_le (mul_le_mul_of_nonpos_right (by gcongr) s)) (ff c) (fun a => rad F h (l a)) ⟨fun x => u (x+Rc c), show Sm _ from ContDiff.comp (g:=u) s (contDiff_id.add contDiff_const)⟩
  --> this : 0 ≤ (∫ (x : Space), if ‖x‖ ≤ g4 c 64000 then k1 (↑⟨fun x => u (x + Rc c), ⋯⟩) x + (Kb c ‖x‖ - ZZ c / ‖x‖) * ↑⟨fun x => u (x + Rc c), ⋯⟩ x ^ 2 else 0) + ∑ a, ∑ m ∈ range 2, (∑ j ∈ range 64000, ff c (ll a) j m * ∫ (r : ℝ) in g4 c j..g4 c (j + 1), av (ray ⟨fun x => u (x + Rc c), ⋯⟩ r * YY a)) ^ 2
  rw [show g4 c 64000 = rho c by norm_num [g4]] at this
  --> this : 0 ≤ (∫ (x : Space), if ‖x‖ ≤ rho c then … else 0) + …
  simp only [sum_range (n:=2), ← fe] at this
  --> this : 0 ≤ (∫ (x : Space), if ‖x‖ ≤ rho c then k1 (fun x => u (x + Rc c)) x + (Kb c ‖x‖ - ZZ c / ‖x‖) * u (x + Rc c) ^ 2 else 0) + ∑ x, ∑ x_1, (∫ (x_2 : Space), f x x_1 x_2 * u (x_2 + Rc c)) ^ 2
  refine this.trans_eq (congrArg₂ _ ?_ ?_)
  --> ⊢ (∫ (x : Space), if ‖x‖ ≤ rho c then k1 (fun x => u (x + Rc c)) x + (Kb c ‖x‖ - ZZ c / ‖x‖) * u (x + Rc c) ^ 2 else 0) = ∫ (x : Space), …
  · conv_rhs => rw [← integral_add_right_eq_self _ (Rc c)]
    --> ⊢ … = ∫ (x : Space), {x | ‖x - Rc c‖ ≤ rho c}.indicator (k1 u) (x + Rc c) + Vc c (x + Rc c) * u (x + Rc c) ^ 2 ∂volume
    refine integral_congr_ae (.of_forall fun x => ?_); /-> x : Space  ⊢ (fun x => …) x = (fun x => …) x -/ by_cases q : ‖x‖ ≤ rho c <;> simp [Vc, q, k1, pd, fderiv_comp_add_right]
  --> ⊢ ∑ x, ∑ x_1, (∫ (x_2 : Space), f x x_1 x_2 * u (x_2 + Rc c)) ^ 2 = …
  rw [Fintype.sum_prod_type]; refine sum_congr rfl fun a _ => sum_congr rfl fun k _ => ?_
  --> a : Option (Fin 3);  x✝¹ : a ∈ univ;  k : Fin 2;  x✝ : k ∈ univ
  --> ⊢ (∫ (x : Space), f a k x * u (x + Rc c)) ^ 2 = (∫ (x : Space), (fun p x => f p.1 p.2 (x - Rc c)) (a, k) x * u x) ^ 2
  conv_rhs => rw [← integral_add_right_eq_self _ (Rc c)]
  --> ⊢ … = (∫ (x : Space), (fun p x => f p.1 p.2 (x - Rc c)) (a, k) (x + Rc c) * u (x + Rc c) ∂volume) ^ 2
  simp
lemma low {y : Cf 34 → ℝ} (c : Continuous y) (h : ∀ x, y x ≤ Q x-q0) : Lb (fun x => V0 x-min (llo*y x) (lhi*y x)) UU := by
  refine .of fun ψ s N => ?_
  --> ψ : Cf 34 → ℝ;  s : St ψ;  N : ∫ (x : Cf 34), ψ x ^ 2 = 1
  --> ⊢ UU ≤ En (fun x => V0 x - min (llo * y x) (lhi * y x)) ψ
  choose! v a b using fun c (h : c<5) => many s.1 s.2.1 s.2.2 N (ob F h) ((ibl (li_v c) (rho c)).comp_sub_right (Rc c)) (measurableSet_le (by fun_prop) measurable_const)
  --> v : ℕ → ℝ
  --> a : ∀ c < 5, HI (fun x => ∑ i, ({x | ‖x - Rc c‖ ≤ rho c}.indicator (fun x_1 => ki ψ i x) (x i) + Vc c (x i) * ψ x ^ 2)) (v c)
  --> b : ∀ c < 5, -2 * ∑ m ∈ range 2, (nf c 0 m + 3 * nf c 1 m) ≤ v c
  have := ((HI.sum (range 5) fun c h => a c (mem_range.1 h)).add (s.sq.cm (UU+2*tr))).le (s.en (V:=fun x => V0 x-min (llo*y x) (lhi*y x)) (li_V.sub (Continuous.locallyIntegrable (by fun_prop)))) (ae_Gn.mono fun x g => by
    --> x : Cf 34;  g : Gn x
    --> ⊢ ∑ i ∈ range 5, ∑ i_1, ({x | ‖x - Rc i‖ ≤ rho i}.indicator (fun x_1 => ki ψ i_1 x) (x i_1) + Vc i (x i_1) * ψ x ^ 2) + (UU + 2 * tr) * ψ x ^ 2 ≤ KE ψ x + (V0 x - min (llo * y x) (lhi * y x)) * ψ x ^ 2
    have A := mul_le_mul_of_nonneg_right (clas F g (h x)) (sq_nonneg (ψ x))
    --> A : (UU + 2 * tr + ∑ i, Vb (x i) + min (llo * y x) (lhi * y x)) * ψ x ^ 2 ≤ V0 x * ψ x ^ 2
    have B : ∑ i, ∑ c ∈ range 5, {x | ‖x-Rc c‖ ≤ rho c}.indicator (fun _ => ki ψ i x) (x i) ≤ KE ψ x := sum_le_sum fun i _ => by
      --> i : Fin 34;  x✝ : i ∈ univ
      --> ⊢ ∑ c ∈ range 5, {x | ‖x - Rc c‖ ≤ rho c}.indicator (fun x_1 => ki ψ i x) (x i) ≤ ki ψ i x
      simp only [Set.indicator_apply, Set.mem_setOf_eq]
      --> ⊢ (∑ x_1 ∈ range 5, if ‖x i - Rc x_1‖ ≤ rho x_1 then ki ψ i x else 0) ≤ ki ψ i x
      by_cases q : ∃ c<5, ‖x i-Rc c‖ ≤ rho c
      --> q : ∃ c < 5, ‖x i - Rc c‖ ≤ rho c
      · obtain ⟨c,k,q⟩ := q
        --> c : ℕ;  k : c < 5;  q : ‖x i - Rc c‖ ≤ rho c
        rw [sum_eq_single_of_mem c (mem_range.2 k) fun e a b => if_neg (disj F k (mem_range.1 a) q b), if_pos q]
      --> q : ¬∃ c < 5, ‖x i - Rc c‖ ≤ rho c
      · rw [sum_eq_zero fun c k => if_neg fun p => q ⟨c,mem_range.1 k,p⟩]; /-> ⊢ 0 ≤ ki ψ i x -/ apply ki_nn
    --> B : ∑ i, ∑ c ∈ range 5, {x | ‖x - Rc c‖ ≤ rho c}.indicator (fun x_1 => ki ψ i x) (x i) ≤ KE ψ x
    rw [sum_comm]; simp only [sum_add_distrib, ← sum_mul, Vb] at A ⊢; /-> A : (UU + 2 * tr + ∑ i, ∑ c ∈ range 5, Vc c (x i) + min (llo * y x) (lhi * y x)) * ψ x ^ 2 ≤ V0 x * ψ x ^ 2  ⊢ ∑ x_1, ∑ x_2 ∈ range 5, {x | ‖x - Rc x_2‖ ≤ rho x_2}.indicator (fun x_3 => ki ψ x_1 x) (x x_1) + (∑ i, ∑ i_1 ∈ range 5, Vc i_1 (x i)) * ψ x ^ 2 + (UU + 2 * tr) * ψ x ^ 2 ≤ … -/ linarith)
  --> this : ∑ i ∈ range 5, v i + (UU + 2 * tr) * ∫ (x : Cf 34), ψ x ^ 2 ≤ En (fun x => V0 x - min (llo * y x) (lhi * y x)) ψ
  have B := sle b
  --> B : ∑ i ∈ range 5, -2 * ∑ m ∈ range 2, (nf i 0 m + 3 * nf i 1 m) ≤ ∑ i ∈ range 5, v i
  rw [← mul_sum, ← tr] at B; rw [N] at this; /-> this : ∑ i ∈ range 5, v i + (UU + 2 * tr) * 1 ≤ En (fun x => V0 x - min (llo * y x) (lhi * y x)) ψ;  B : -2 * tr ≤ ∑ i ∈ range 5, v i -/ linarith
lemma gro (S : Particles 34) (m : S.mass = fun _ => 1) (a : S.Allowed = Pauli 17) {V c} (l : LocallyIntegrable V) (p : ∀ᵐ x, S.potential x = V x+c) {E0} (b : Lb V E0) :
    Lb V (S.groundEnergy-c) ∧ ∀ E, Lb V E → E+c ≤ S.groundEnergy := by
  have st (ψ) : S.IsState ψ ↔ St ψ ∧ ∫ x, ψ x^2=1 := by simp only [Particles.IsState, St, Sm, a, and_assoc]
  have e (ψ) (s : St ψ) (N : ∫ x, ψ x^2=1) : S.energy ψ = En V ψ+c := by
    have := ((s.en l).add (s.sq.cm c)).2
    --> this : ∫ (x : Cf 34), (fun x => KE ψ x + V x * ψ x ^ 2 + c * ψ x ^ 2) x = En V ψ + c * ∫ (x : Cf 34), ψ x ^ 2
    rw [N, mul_one] at this; rw [← this]
    --> this : ∫ (x : Cf 34), (fun x => KE ψ x + V x * ψ x ^ 2 + c * ψ x ^ 2) x = En V ψ + c
    --> ⊢ S.energy ψ = ∫ (x : Cf 34), (fun x => KE ψ x + V x * ψ x ^ 2 + c * ψ x ^ 2) x
    exact integral_congr_ae (p.mono fun x h => by simp only [h, m, kinetic, KE, ki, mul_one]; /-> x : Fin 34 → Space;  h : S.potential x = V x + c  ⊢ ∑ x_1, ∑ x_2, (fderiv ℝ ψ x) (Pi.single x_1 (EuclideanSpace.single x_2 1)) ^ 2 / 2 + (V x + c) * ψ x ^ 2 = ∑ i, ∑ k, (fderiv ℝ ψ x) (Pi.single i (EuclideanSpace.single k 1)) ^ 2 / 2 + V x * ψ x ^ 2 + c * ψ x ^ 2 -/ ring)
  have k (E) (h : Lb V E) : ∀ y ∈ S.energy '' {ψ | S.IsState ψ}, E+c ≤ y := by
    rintro _ ⟨ψ,s,rfl⟩; obtain ⟨s,N⟩ := (st ψ).1 s; /-> ψ : (Fin 34 → Space) → ℝ;  s✝ : ψ ∈ {ψ | S.IsState ψ};  s : St ψ;  N : ∫ (x : Fin 34 → Space), ψ x ^ 2 = 1  ⊢ E + c ≤ S.energy ψ -/ simpa [e ψ s N, N] using h ψ s
  refine ⟨.of fun ψ s N => sub_le_iff_le_add.2 (csInf_le ⟨_,k _ b⟩ ⟨ψ,(st ψ).2 ⟨s,N⟩,e ψ s N⟩), fun E h => le_csInf ?_ (k E h)⟩
  --> E : ℝ;  h : Lb V E  ⊢ (S.energy '' {ψ | S.IsState ψ}).Nonempty
  by_contra n
  --> n : ¬(S.energy '' {ψ | S.IsState ψ}).Nonempty  ⊢ False
  linarith [upper F (E:=UU+1) (.of fun ψ s N => (n ⟨_,ψ,(st ψ).2 ⟨s,N⟩,rfl⟩).elim)]
lemma li_Q : LocallyIntegrable fun x => V0 x-Q x := li_V.sub (Continuous.locallyIntegrable (by unfold Q Sn; /-> ⊢ Continuous fun x => ∑ i, ∑ c ∈ range 5, ZZ c * DD ‖x i - Rc c‖ - 1 / 2 * ∑ i, ∑ j, DD ‖x i - x j‖ - Dnn -/ fun_prop))
lemma key {E} (L : Lb V0 E) : Lb (fun x => V0 x-Q x) (E+ -(q0+0.1071)) := by
  let y (x) := Qs x-(q0+1e-5)
  have sy : Sm y := Qs_s.sub contDiff_const
  have cy := sy.c
  --> cy : Continuous y
  have B := low F cy fun x => by simp only [y]; /-> x : Cf 34  ⊢ Qs x - (q0 + 1e-5) ≤ Q x - q0 -/ linarith [(abs_le.1 (Qs_a x)).2]
  --> B : Lb (fun x => V0 x - min (llo * y x) (lhi * y x)) UU
  refine .of fun ψ s N => ims (θ:=fun x => arctan (exp (1.524*(y x-0.813)))) (P:=fun x => min (llo*y x) (lhi*y x)) li_V (Continuous.locallyIntegrable (by fun_prop)) L
    (fun ψ s => le_trans (mul_le_mul_of_nonneg_right (upper F L) (by positivity)) (B ψ s)) (contDiff_const.mul (ContDiff.sub sy contDiff_const)).exp.arctan (fun σ x => by simp only [y, Qs_y σ x]) s (li_Q F) (.of_forall fun x => ?_) N
  --> ψ : Cf 34 → ℝ;  s : St ψ;  N : ∫ (x : Cf 34), ψ x ^ 2 = 1;  x : Cf 34
  --> ⊢ V0 x + KE (fun x => arctan (rexp (1.524 * (y x - 0.813)))) x - sin (arctan (rexp (1.524 * (y x - 0.813)))) ^ 2 * min (llo * y x) (lhi * y x) + -(q0 + 0.1071) ≤ V0 x - Q x
  have a : sin (arctan (exp (1.524*(y x-0.813))))^2 = ww (y x) := by rw [sin_sq, cos_sq_arctan, ww]
  have p : 0 ≤ ww (y x)*(1-ww (y x)) := by rw [← a, ← cos_sq']; /-> ⊢ 0 ≤ sin (arctan (rexp (1.524 * (y x - 0.813)))) ^ 2 * cos (arctan (rexp (1.524 * (y x - 0.813)))) ^ 2 -/ positivity
  have k : KE (fun x => arctan (exp (1.524*(y x-0.813)))) x = 1.524^2*(ww (y x)*(1-ww (y x)))*KE Qs x := by
    have d : HasFDerivAt y _ x := (Sm.d Qs_s x).sub_const _
    --> d : HasFDerivAt y (fderiv ℝ Qs x) x
    simp only [KE, ki, mul_sum, ((d.sub_const 0.813).const_mul 1.524).exp.arctan.fderiv]
    --> ⊢ ∑ i, ∑ x_1, ((1 / (1 + rexp (1.524 * (y x - 0.813)) ^ 2)) • rexp (1.524 * (y x - 0.813)) • 1.524 • fderiv ℝ Qs x) (Pi.single i (EuclideanSpace.single x_1 1)) ^ 2 / 2 = ∑ x_1, ∑ i, … * ((fderiv ℝ Qs x) (Pi.single x_1 (EuclideanSpace.single i 1)) ^ 2 / 2)
    refine sum_congr rfl fun _ _ => sum_congr rfl fun _ _ => ?_
    --> x✝³ : Fin 34;  x✝² : x✝³ ∈ univ;  x✝¹ : Fin 3;  x✝ : x✝¹ ∈ univ
    --> ⊢ … (Pi.single x✝³ (EuclideanSpace.single x✝¹ 1)) ^ 2 / 2 = … * ((fderiv ℝ Qs x) (Pi.single x✝³ (EuclideanSpace.single x✝¹ 1)) ^ 2 / 2)
    simp only [ContinuousLinearMap.smul_apply, smul_eq_mul, ww]; field_simp; /-> ⊢ rexp (1.524 * (y x - 0.813)) ^ 2 * … = (fderiv ℝ Qs x) (Pi.single x✝³ (EuclideanSpace.single x✝¹ 1)) ^ 2 * (1 + rexp (1.524 * (y x - 0.813)) ^ 2 - 1) * (1 + rexp (1.524 * (y x - 0.813)) ^ 2 - (1 + rexp (1.524 * (y x - 0.813)) ^ 2 - 1)) -/ ring
  simp only [a, k]
  --> ⊢ V0 x + 1.524 ^ 2 * (ww (y x) * (1 - ww (y x))) * KE Qs x - ww (y x) * min (llo * y x) (lhi * y x) + -(q0 + 0.1071) ≤ V0 x - Q x
  linarith [scal F (y x), mul_le_mul_of_nonneg_left (Qs_k x) p, (abs_le.1 (Qs_a x)).1, show y x = Qs x-(q0+1e-5) from rfl]
lemma both : 13.6199-q0 ≤ quantity ∧ quantity ≤ 13.7294 := by
  have b := (low F (y:=fun _ => -0.0024-q0) continuous_const fun x => by linarith [Q_l F x]).mono (li_V.sub (locallyIntegrable_const _)) li_V _ fun x => (sub_add_cancel _ _).le
  --> b : Lb V0 (UU + min (llo * (-24e-4 - q0)) (lhi * (-24e-4 - q0)))
  obtain ⟨A,B⟩ := gro F (molecule 34 17 nuclei) rfl rfl li_V (.of_forall pot0) b
  --> A : Lb V0 ((molecule 34 17 nuclei).groundEnergy - nuclearRepulsion nuclei)
  --> B : ∀ (E : ℝ), Lb V0 E → E + nuclearRepulsion nuclei ≤ (molecule 34 17 nuclei).groundEnergy
  obtain ⟨C,D⟩ := gro F (screened (fun r => Real.exp (-0.053*r)/r) 34 17 nuclei) rfl rfl (li_Q F) (ae_Gn.mono fun x g => pot1 F g) (key F A)
  --> C : Lb (fun x => V0 x - Q x) ((screened (fun r => rexp (-53e-3 * r) / r) 34 17 nuclei).groundEnergy - (nuclearRepulsion nuclei + 13.727))
  --> D : ∀ (E : ℝ), Lb (fun x => V0 x - Q x) E → E + (nuclearRepulsion nuclei + 13.727) ≤ (screened (fun r => rexp (-53e-3 * r) / r) 34 17 nuclei).groundEnergy
  have u := B _ (C.mono (li_Q F) li_V (-0.0024) fun x => by linarith [Q_l F x])
  --> u : (screened (fun r => rexp (-53e-3 * r) / r) 34 17 nuclei).groundEnergy - (nuclearRepulsion nuclei + 13.727) + -24e-4 + nuclearRepulsion nuclei ≤ (molecule 34 17 nuclei).groundEnergy
  have l := D _ (key F A)
  --> l : (molecule 34 17 nuclei).groundEnergy - nuclearRepulsion nuclei + -(q0 + 0.1071) + (nuclearRepulsion nuclei + 13.727) ≤ (screened (fun r => rexp (-53e-3 * r) / r) 34 17 nuclei).groundEnergy
  unfold quantity; /-> ⊢ 13.6199 - q0 ≤ (screened (fun r => rexp (-53e-3 * r) / r) 34 17 nuclei).groundEnergy - (molecule 34 17 nuclei).groundEnergy ∧ (screened (fun r => rexp (-53e-3 * r) / r) 34 17 nuclei).groundEnergy - (molecule 34 17 nuclei).groundEnergy ≤ 13.7294 -/ constructor <;> linarith
end
theorem main : Facts → Claim (4.1536) ∧ ¬Claim (13.72941) := by
  intro F
  --> F : Facts
  obtain ⟨a,b⟩ := both F
  --> a : 13.6199 - q0 ≤ quantity;  b : quantity ≤ 13.7294
  have := F.f19
  --> this : q0 ≤ 9.4663
  unfold Claim; /-> ⊢ 4.1536 ≤ quantity ∧ ¬13.72941 ≤ quantity -/ constructor <;> linarith
```
